# An electron bound to an edge dislocation, by Barta's local energy: bounds proved in Lean

## Problem

I want a rigorous lower bound on the ground-state energy of an electron bound to an edge dislocation in a crystal. The dislocation compresses the crystal on one side and stretches it on the other, which gives the electron the potential energy p cos θ / r in the plane across it. With lengths in units of ħ²/(2mp) and energies in units of 2mp²/ħ², where m is the effective mass, the Hamiltonian is −∇² + cos θ / r in two dimensions. The same eigenvalue sets the temperature at which superconductivity first appears on a dislocation in Ginzburg–Landau theory. The Lean also allows an added attraction −Z/r, but Z is zero here. The known value, from my own finite-element calculation, is -0.13774848341.

Please use Barta's inequality, by which the ground-state energy is at least the infimum of the local energy Hφ/φ of any sufficiently regular positive function φ, and find the tightest bound that it can give.

## Result

The exact value is -0.13774848341343413695966080768737532032557284471095565645882038125633222220701… The proved lower and upper bounds agree to 5519 decimal places. The bounds differ by 6.4e-5520 of the size of the lower one. The known value quoted above is only approximate. The proof may go beyond the method asked for, which alone could give a much weaker bound.

## The claim in Lean 4

```lean
import Mathlib

open MeasureTheory

abbrev Space := EuclideanSpace ℝ (Fin 2)

/-- The strength of an added attraction that falls as 1/r and is the same in every direction. -/
noncomputable def attraction : ℝ := 0

/-- The square of the gradient of `ψ` at `x`. -/
noncomputable def gradSq (ψ : Space → ℝ) (x : Space) : ℝ :=
  ∑ k, fderiv ℝ ψ x (EuclideanSpace.single k 1) ^ 2

/-- The potential energy at `x`, which is (cos θ − `attraction`) / r in polar coordinates. -/
noncomputable def potential (x : Space) : ℝ :=
  x 0 / ‖x‖ ^ 2 - attraction / ‖x‖

/-- Every state has energy at least `bound`, in units where ħ²/2m is 1. -/
def Claim (bound : ℝ) : Prop :=
  ∀ ψ : Space → ℝ, ContDiff ℝ (⊤ : ℕ∞) ψ → HasCompactSupport ψ →
    bound * ∫ x, ψ x ^ 2 ≤ ∫ x, (gradSq ψ x + potential x * ψ x ^ 2)
```

## Numerical facts

These assertions were checked in ball arithmetic. The proof assumes them, as the proposition `Facts` about exact real numbers, with their definitions in the namespace `Numerics`. A body of `...` stands for an array in the certificate.

```python
# Left out here: 10 repetitive lines.

kappaLead = real(671014187286497289469881…(1507 characters)) / base
kappaRest = (real(545525785787513463579959…(1507 characters)) + (real(143621933715249742372312…(1508 characters)) + real(127057746259280599976907…(1508 characters)) / base) / base) / base / base
kappa = kappaLead + kappaRest
gap = real(474329576210438593896672…(509 characters)) / base / base / base / base

# Long numbers are stored as 64-bit words.
def word(i: Nat) -> Nat: ...
def start(i: Nat) -> Nat: ...
def scale(i: Nat) -> Nat: ...
def sign(i: Nat) -> Real: ...

@table(32768)
def two(i: Nat) -> Real:
    return real(256) ** i / real(256) ** 16384

def number(i: Nat) -> Real:
    return sign(i) * sum(word(start(i) + k) * two(scale(i) + 8 * k) for k in range(start(i + 1) - start(i)))

# Free coefficient i, less y.
def seed(i: Nat, y: Real) -> Real:
    return number(2 * i) - y + number(2 * i + 1)

# This is x, but its ball has a shorter midpoint, which saves time and memory.
def trim(x: Real, i: Nat) -> Real:
    return x + two(i) - two(i)

def shortTrim() -> Nat: ...
def roughTrim() -> Nat: ...

def short(x: Real) -> Real:
    return trim(x, shortTrim())

# rounded(x, i, words) is an exact multiple of two(i) close to x. The proof uses nothing about it.
def search(x: Real, least: Nat, width: Nat) -> Nat:
    return least if width == 0 else search(x, least if x < least + width else least + width, width // 2)

offset = real(144115188075855872) + 3909 / 8192

def chop(x: Real, words: Nat) -> Real:
    w = real(search(short(x + offset), 0, 144115188075855872)) - 144115188075855872
    return w if words == 0 else w + two(16377) * chop((x - w) * two(16391), words - 1)

def rounded(x: Real, i: Nat, words: Nat) -> Real:
    return 0 if words == 0 else chop(x * two(32775 - i - 7 * words), words - 1) * two(i + 7 * words - 7)

def rings() -> Nat: ...
def allModes() -> Nat: ...
def lowModes() -> Nat: ...
def coreOrder() -> Nat: ...
def coreRadius() -> Real: ...

J = rings()
M = allModes()
m0 = lowModes()
N = coreOrder()
r0 = coreRadius()
eps = seed(0, 0)
B = 1 + abs(Z)
assert 0 < zd and 0 < J and J <= 7 and 2 <= N and N <= M and 0 < r0

def below(m: Nat) -> Nat:
    return 1 if m == 0 else m - 1

def half(m: Nat) -> Real:
    return 1 / 2 if m == 0 else 1

# ---- The correction chi = r^2 - amp r^sigma + eta r^2 exp(beta r) absorbs any residual up to eps * slack.
def sigma() -> Real: ...
def amp() -> Real: ...
def beta() -> Real: ...
def eta() -> Real: ...
def far() -> Real: ...
def least() -> Real: ...

def slack(t: Real) -> Real:
    return amp() * sigma() ** 2 / 2 * exp(sigma() * t) + eta() * exp(t) ** 2 * exp(beta() * exp(t))

# The local energy of the corrected function is within delta of -kappa^2.
delta = 4 * eps * (6 + B ** 2 / (4 * kappa ** 2)) / least()
assert delta <= gap

# ---- Ring j runs from x = 1/stop(j, 0) to x = 1/stop(j, 1), which is from t = joint(j) to t = joint(j + 1).
def p(j: Nat) -> Nat: ...
def stop(j: Nat, s: Nat) -> Real: ...
def modes(j: Nat) -> Nat: ...

assert all(0 < p(j) and stop(j, 0) < -1 and 0 < stop(j, 1) and modes(j) <= M for j in range(J))

@table(J + 1)
def joint(j: Nat) -> Real:
    return short(log(r0) + sum(p(i) * (log(1 + 1 / stop(i, 1)) - log(1 + 1 / stop(i, 0))) for i in range(j)))

@table(J)
def centre(j: Nat) -> Real:
    return short(joint(j) - p(j) * log(1 + 1 / stop(j, 0)))

R = exp(joint(J))
dip = amp() * exp(sigma() * joint(J))
assert (0 < sigma() and sigma() <= 1 / 2 and 0 < amp() and 0 < beta() and beta() <= kappa and 0 < eta() and 0 < far()
        and 0 < least() and 0 < eps and dip * (B ** 2 / (2 * sigma() ** 2) + kappa ** 2) <= 1
        and 7 <= far() * ((kappa ** 2 - beta() ** 2) * far() - B - 5 * beta())
        and eta() * exp(beta() * far()) * (5 + (5 * beta() + B) * far()) <= 1
        and 4 * eps * (dip + 2 * far() ** 2) <= least() and far() <= R and dip <= R ** 2)

# ---- The proof removes the residuals of the modes from m0 up. Two supersolutions bound that correction:
# crude r / 4^m, and the sum over i of weight(i, m) r^exponent(i, m) exp(beta r), which rises steeply with m.
def crude() -> Real: ...
def families() -> Nat: ...
def gamma(i: Nat) -> Real: ...
def ratio(i: Nat, m: Nat) -> Real: ...
def touch(i: Nat, m: Nat, s: Nat) -> Real: ...

@table(families(), max(M, m0) + 1)
def weight(i: Nat, m: Nat) -> Real:
    return eps * eta() if m == 0 else weight(i, m - 1) * ratio(i, m - 1)

def exponent(i: Nat, m: Nat) -> Real:
    return 1 - gamma(i) * (real(m) - m0)

# After bounding fractional powers of r by tangents, the condition is that q0 + q1 r + q2 r^2 isn't negative.
def q0(i: Nat, m: Nat) -> Real:
    return real(m) ** 2 - exponent(i, m) ** 2 - 1 - ratio(i, m) / 2 * gamma(i) * exp(short((1 - gamma(i)) * touch(i, m, 0)))

def q1(i: Nat, m: Nat) -> Real:
    return (-(2 * exponent(i, m) + 1) * beta() - Z - 1 - ratio(i, m) / 2 * (1 - gamma(i)) * exp(short(-gamma(i) * touch(i, m, 0)))
            - 1 / ratio(i, m - 1) / 2 * (1 - gamma(i)) * exp(short(gamma(i) * touch(i, m, 1))))

def q2(i: Nat, m: Nat) -> Real:
    return kappa ** 2 - beta() ** 2 - 1 / ratio(i, m - 1) / 2 * gamma(i) * exp(short((gamma(i) - 1) * touch(i, m, 1)))

assert 0 < crude() and (B + 2) ** 2 / (4 * kappa ** 2) + 3 <= real(m0) ** 2 and 2 * crude() * far() <= least()
assert all(0 <= gamma(i) and gamma(i) <= 1 and all(0 < ratio(i, m) and (
    m < m0 or (0 < q0(i, m) and 0 < q2(i, m) and (0 <= q1(i, m) or q1(i, m) ** 2 <= 4 * q0(i, m) * q2(i, m))))
    for m in range(max(M, m0) + 1)) for i in range(families()))
assert sum(weight(i, m0) for i in range(families())) <= eps * eta() / 2

# How large the residual of mode m may be between s and t.
def allowance(m: Nat, s: Real, t: Real) -> Real:
    return eps * slack(s) / (2 * real(m0)) if m < m0 else min(
        crude() * exp(s) / real(4) ** m, sum(weight(i, m) * exp(s - gamma(i) * (real(m) - m0) * t + beta() * exp(s)) for i in range(families())))

# ---- The core. f(n, m, k) multiplies (r/r0)^n log(r/r0)^k / k! in w_m. The tables count k downwards, as i = N + 1 - k.
def coreTrim(m: Nat) -> Nat: ...
def coreLeadOrder() -> Nat: ...
def coreWords(n: Nat, m: Nat) -> Nat: ...

@table(coreLeadOrder(), coreLeadOrder() + 1, N + 2)
def coreRough(n: Nat, m: Nat, i: Nat) -> Real:
    return 0 if n < m or n + i < N + 1 or i < 2 else trim(
           seed(1 + n, 0) if n == 0 or (m == n and i == N + 1) else
           (r0 / 2 * coreRough(n - 1, n - 1, i + 1) - coreRough(n, m, i - 1)) / (2 * n) if m == n else
           (r0 * (kappa * ((2 * real(n) - 1) * coreRough(n - 1, m, i) + 2 * coreRough(n - 1, m, i - 1))
                  + (coreRough(n - 1, below(m), i) + coreRough(n - 1, m + 1, i)) / 2 - Z * coreRough(n - 1, m, i))
            - 2 * n * coreRough(n, m, i - 1) - coreRough(n, m, i - 2)) / (real(n * n) - m * m), coreTrim(0) + roughTrim())

@table(coreLeadOrder(), coreLeadOrder(), N + 2)
def coreRounded(n: Nat, m: Nat, i: Nat) -> Real:
    return 0 if n < m or n + i < N + 1 else rounded(coreRough(n, m, i), coreTrim(0) - 8, coreWords(n, m))

def E(n: Nat, m: Nat, i: Nat) -> Real:
    return 0 if n < m or n + i < N + 1 or i < 2 else coreRounded(n, m, i) if n < coreLeadOrder() else 0

# By how much the leading parts E miss the recurrence. The large terms cancel exactly.
def coreMiss(n: Nat, m: Nat, i: Nat) -> Real:
    x = (2 * real(n) - 1) * E(n - 1, m, i) + 2 * E(n - 1, m, i - 1)
    return (zd * (r0 * (kappaLead * x + (E(n - 1, below(m), i) + E(n - 1, m + 1, i)) / 2) - 2 * n * E(n, m, i - 1) - E(n, m, i - 2)
                  - (real(n * n) - m * m) * E(n, m, i)) - r0 * zn * E(n - 1, m, i)) / zd + r0 * x * kappaRest

@table(N, N + 1, N + 2)
def F(n: Nat, m: Nat, i: Nat) -> Real:
    return 0 if n < m or n + i < N + 1 or i < 2 else trim(
           seed(1 + n, E(n, m, i)) if n == 0 or (m == n and i == N + 1) else
           (r0 / 2 * E(n - 1, n - 1, i + 1) - E(n, m, i - 1) - 2 * n * E(n, m, i) + r0 / 2 * F(n - 1, n - 1, i + 1) - F(n, m, i - 1)) / (2 * n) if m == n else
           (coreMiss(n, m, i) + r0 * (kappa * ((2 * real(n) - 1) * F(n - 1, m, i) + 2 * F(n - 1, m, i - 1))
                                      + (F(n - 1, below(m), i) + F(n - 1, m + 1, i)) / 2 - zn * F(n - 1, m, i) / zd)
            - 2 * n * F(n, m, i - 1) - F(n, m, i - 2)) / (real(n * n) - m * m), coreTrim(m))

def coreLead(n: Nat, m: Nat, k: Nat) -> Real:
    return E(n, m, N + 1 - k)

def coreRest(n: Nat, m: Nat, k: Nat) -> Real:
    return 0 if n < m else F(n, m, N + 1 - k)

def f(n: Nat, m: Nat, k: Nat) -> Real:
    return coreLead(n, m, k) + coreRest(n, m, k)

def source(m: Nat, k: Nat, n: Nat) -> Real:
    return r0 * (kappa * ((2 * real(n) + 1) * f(n, m, k) + 2 * f(n, m, k + 1)) + (f(n, below(m), k) + f(n, m + 1, k)) / 2 - Z * f(n, m, k))

assert all(sum(abs(source(m, k, N - 1)) for k in range(N)) <= (
    eps * (amp() * sigma() ** 2 / 2 * exp(sigma() * joint(0))) / (2 * real(m0)) if m < m0 else
    min(crude() * r0 / real(4) ** m, sum(weight(i, m) * exp(exponent(i, m) * joint(0)) for i in range(families())))) for m in range(M + 1))
assert 2 * least() * exp(kappa * r0) + sum(abs(f(n + 1, m, k)) for m in range(M) for n in range(N - 1) for k in range(N)) <= f(0, 0, 0) / 2

# ---- The rings. a(j, m, n) multiplies x^n in w_m.
def terms(j: Nat) -> Nat: ...
def length(j: Nat, m: Nat) -> Nat: ...
def leadLength(j: Nat, m: Nat) -> Nat: ...
def longest() -> Nat: ...
def longestLead() -> Nat: ...
def leadModes() -> Nat: ...
def seeds(j: Nat) -> Nat: ...
def entryTrim(j: Nat, n: Nat, m: Nat) -> Nat: ...
def entryWords(j: Nat, n: Nat, m: Nat) -> Nat: ...
def factorTrim(j: Nat, n: Nat, m: Nat) -> Nat: ...
def factorUnit(j: Nat) -> Nat: ...
def factorWords() -> Nat: ...

def len(j: Nat, m: Nat) -> Nat:
    return min(length(j, m), terms(j)) if m < modes(j) else 0

def leadLen(j: Nat, m: Nat) -> Nat:
    return min(leadLength(j, m), len(j, m))

# rc is over / under.
def over(j: Nat) -> Real:
    return r0 * prod(((stop(i, 1) + 1) * stop(i, 0)) ** p(i) for i in range(j)) * stop(j, 0) ** p(j)

def under(j: Nat) -> Real:
    return prod((stop(i, 1) * (stop(i, 0) + 1)) ** p(i) for i in range(j)) * (stop(j, 0) + 1) ** p(j)

# The recurrence's two long factors are p kappa rc and p^2 rc / (2 zd).
@table(J, 2)
def factorLead(j: Nat, s: Nat) -> Real:
    return rounded(p(j) * over(j) / under(j) * (kappa if s == 0 else p(j) / (2 * zd)), factorUnit(j), factorWords())

@table(J, 2)
def factorRest(j: Nat, s: Nat) -> Real:
    return ((p(j) * over(j) * kappaLead - factorLead(j, s) * under(j) + p(j) * over(j) * kappaRest) / under(j) if s == 0 else
            (p(j) * p(j) * over(j) - factorLead(j, s) * (2 * zd * under(j))) / (2 * zd * under(j)))

@table(J, 2, 4096)
def factor(j: Nat, s: Nat, i: Nat) -> Real:
    return trim(factorLead(j, s) + factorRest(j, s), 8 * max(i, 2000))

@table(52, 52)
def binom(n: Nat, k: Nat) -> Real:
    return choose(n, k)

@table(J, longest(), 49)
def own(j: Nat, k: Nat, i: Nat) -> Real:
    return 2 * (k + 1 - i) * binom(p(j) + 1, i) + (0 if i == 0 else p(j) * binom(p(j), i - 1))

# The sums go in sevens so that they stay on one core.
@table(J, longestLead(), leadModes() + 1)
def rough(j: Nat, n: Nat, m: Nat) -> Real:
    return 0 if leadLen(j, m) <= n else trim(seed(seeds(j) + 2 * m + n, 0) if n < 2 else
           ((real(p(j) * p(j) * m * m) - (n - 2) * (n - 2)) * rough(j, n - 2, m) - (n - 1) * (2 * n - 3) * rough(j, n - 1, m)
            + factor(j, 0, factorTrim(j, n // 32, m // 8) + roughTrim() // 8) * sum(own(j, n - 2, (7 * u + v)) * rough(j, n - 1 - (7 * u + v), m) for u in range((min(p(j) + 2, n) + 6) // 7) for v in range(min(7, min(p(j) + 2, n) - 7 * u)))
            + factor(j, 1, factorTrim(j, n // 32, m // 8) + roughTrim() // 8) * (zd * (sum(binom(p(j), (7 * u + v)) * (rough(j, n - 2 - (7 * u + v), below(m)) + rough(j, n - 2 - (7 * u + v), m + 1)) for u in range((min(p(j) + 1, n - 1) + 6) // 7) for v in range(min(7, min(p(j) + 1, n - 1) - 7 * u))) if n < p(j) + 2 else
                sum(binom(p(j), (7 * u + v)) * ((rough(j, n - 2 - (7 * u + v), below(m)) + rough(j, n - 2 - (7 * u + v), m + 1)) + (rough(j, n - 2 - (p(j) - (7 * u + v)), below(m)) + rough(j, n - 2 - (p(j) - (7 * u + v)), m + 1))) for u in range(((p(j) + 1) // 2 + 6) // 7) for v in range(min(7, (p(j) + 1) // 2 - 7 * u)))
                + (0 if p(j) % 2 == 1 else binom(p(j), p(j) // 2) * (rough(j, n - 2 - p(j) // 2, below(m)) + rough(j, n - 2 - p(j) // 2, m + 1))))
                - (0 if zn == 0 else 2 * zn * sum(binom(p(j), (7 * u + v)) * rough(j, n - 2 - (7 * u + v), m) for u in range((min(p(j) + 1, n - 1) + 6) // 7) for v in range(min(7, min(p(j) + 1, n - 1) - 7 * u))))))
           / (n * (n - 1)), entryTrim(j, n // 16, m // 2) + roughTrim())

@table(J, longestLead(), leadModes())
def ringRounded(j: Nat, n: Nat, m: Nat) -> Real:
    return 0 if leadLen(j, m) <= n else rounded(rough(j, n, m), entryTrim(j, n // 16, m // 2) - 8, entryWords(j, n // 16, m // 2))

def lead(j: Nat, m: Nat, n: Nat) -> Real:
    return 0 if leadLen(j, m) <= n else ringRounded(j, n, m)

# By how much the leading parts miss the recurrence. The large terms cancel exactly.
def miss(j: Nat, m: Nat, n: Nat) -> Real:
    x = sum(own(j, n - 2, (7 * u + v)) * lead(j, m, n - 1 - (7 * u + v)) for u in range((min(p(j) + 2, n) + 6) // 7) for v in range(min(7, min(p(j) + 2, n) - 7 * u)))
    y = (zd * (sum(binom(p(j), (7 * u + v)) * (lead(j, below(m), n - 2 - (7 * u + v)) + lead(j, m + 1, n - 2 - (7 * u + v))) for u in range((min(p(j) + 1, n - 1) + 6) // 7) for v in range(min(7, min(p(j) + 1, n - 1) - 7 * u))) if n < p(j) + 2 else
                sum(binom(p(j), (7 * u + v)) * ((lead(j, below(m), n - 2 - (7 * u + v)) + lead(j, m + 1, n - 2 - (7 * u + v))) + (lead(j, below(m), n - 2 - (p(j) - (7 * u + v))) + lead(j, m + 1, n - 2 - (p(j) - (7 * u + v))))) for u in range(((p(j) + 1) // 2 + 6) // 7) for v in range(min(7, (p(j) + 1) // 2 - 7 * u)))
                + (0 if p(j) % 2 == 1 else binom(p(j), p(j) // 2) * (lead(j, below(m), n - 2 - p(j) // 2) + lead(j, m + 1, n - 2 - p(j) // 2))))
                - (0 if zn == 0 else 2 * zn * sum(binom(p(j), (7 * u + v)) * lead(j, m, n - 2 - (7 * u + v)) for u in range((min(p(j) + 1, n - 1) + 6) // 7) for v in range(min(7, min(p(j) + 1, n - 1) - 7 * u)))))
    return ((real(p(j) * p(j) * m * m) - (n - 2) * (n - 2)) * lead(j, m, n - 2) - (n - 1) * (2 * n - 3) * lead(j, m, n - 1) - n * (n - 1) * lead(j, m, n)
            + factorLead(j, 0) * x + factorLead(j, 1) * y + factorRest(j, 0) * x + factorRest(j, 1) * y)

@table(J, M)
def leadReach(j: Nat, m: Nat) -> Nat:
    return max(leadLen(j, m), max(leadLen(j, below(m)), leadLen(j, m + 1))) + p(j) + 2

# Each ring has its own table for the rest.
@table(terms(0), modes(0) + 1)
def A0(n: Nat, m: Nat) -> Real:
    return 0 if len(0, m) <= n else seed(seeds(0) + 2 * m + n, lead(0, m, n)) if n < 2 else trim(
           ((real(p(0) * p(0) * m * m) - (n - 2) * (n - 2)) * A0(n - 2, m) - (n - 1) * (2 * n - 3) * A0(n - 1, m)
            + factor(0, 0, factorTrim(0, n // 32, m // 8)) * sum(own(0, n - 2, (7 * u + v)) * A0(n - 1 - (7 * u + v), m) for u in range((min(p(0) + 2, n) + 6) // 7) for v in range(min(7, min(p(0) + 2, n) - 7 * u)))
            + factor(0, 1, factorTrim(0, n // 32, m // 8)) * (zd * (sum(binom(p(0), (7 * u + v)) * (A0(n - 2 - (7 * u + v), below(m)) + A0(n - 2 - (7 * u + v), m + 1)) for u in range((min(p(0) + 1, n - 1) + 6) // 7) for v in range(min(7, min(p(0) + 1, n - 1) - 7 * u))) if n < p(0) + 2 else
                sum(binom(p(0), (7 * u + v)) * ((A0(n - 2 - (7 * u + v), below(m)) + A0(n - 2 - (7 * u + v), m + 1)) + (A0(n - 2 - (p(0) - (7 * u + v)), below(m)) + A0(n - 2 - (p(0) - (7 * u + v)), m + 1))) for u in range(((p(0) + 1) // 2 + 6) // 7) for v in range(min(7, (p(0) + 1) // 2 - 7 * u)))
                + (0 if p(0) % 2 == 1 else binom(p(0), p(0) // 2) * (A0(n - 2 - p(0) // 2, below(m)) + A0(n - 2 - p(0) // 2, m + 1))))
                - (0 if zn == 0 else 2 * zn * sum(binom(p(0), (7 * u + v)) * A0(n - 2 - (7 * u + v), m) for u in range((min(p(0) + 1, n - 1) + 6) // 7) for v in range(min(7, min(p(0) + 1, n - 1) - 7 * u)))))
            + (0 if leadReach(0, m) <= n else miss(0, m, n))) / (n * (n - 1)), entryTrim(0, n // 16, m // 2))

# Left out here: 66 repetitive lines, which define A1, A2, A3, A4, A5, A6.

def rest(j: Nat, m: Nat, n: Nat) -> Real:
    return 0 if len(j, m) <= n else A0(n, m) if j == 0 else A1(n, m) if j == 1 else A2(n, m) if j == 2 else A3(n, m) if j == 3 else A4(n, m) if j == 4 else A5(n, m) if j == 5 else A6(n, m)

def a(j: Nat, m: Nat, n: Nat) -> Real:
    return lead(j, m, n) + rest(j, m, n)

# What the recurrence asks n (n - 1) a(j, m, n) to be.
def wanted(j: Nat, m: Nat, n: Nat) -> Real:
    return ((real(p(j) * p(j) * m * m) - (n - 2) * (n - 2)) * a(j, m, n - 2) - (n - 1) * (2 * n - 3) * a(j, m, n - 1)
            + factor(j, 0, factorTrim(j, n // 32, m // 8)) * sum(own(j, n - 2, (7 * u + v)) * a(j, m, n - 1 - (7 * u + v)) for u in range((min(p(j) + 2, n) + 6) // 7) for v in range(min(7, min(p(j) + 2, n) - 7 * u)))
            + factor(j, 1, factorTrim(j, n // 32, m // 8)) * (zd * (sum(binom(p(j), (7 * u + v)) * (a(j, below(m), n - 2 - (7 * u + v)) + a(j, m + 1, n - 2 - (7 * u + v))) for u in range((min(p(j) + 1, n - 1) + 6) // 7) for v in range(min(7, min(p(j) + 1, n - 1) - 7 * u))) if n < p(j) + 2 else
                sum(binom(p(j), (7 * u + v)) * ((a(j, below(m), n - 2 - (7 * u + v)) + a(j, m + 1, n - 2 - (7 * u + v))) + (a(j, below(m), n - 2 - (p(j) - (7 * u + v))) + a(j, m + 1, n - 2 - (p(j) - (7 * u + v))))) for u in range(((p(j) + 1) // 2 + 6) // 7) for v in range(min(7, (p(j) + 1) // 2 - 7 * u)))
                + (0 if p(j) % 2 == 1 else binom(p(j), p(j) // 2) * (a(j, below(m), n - 2 - p(j) // 2) + a(j, m + 1, n - 2 - p(j) // 2))))
                - (0 if zn == 0 else 2 * zn * sum(binom(p(j), (7 * u + v)) * a(j, m, n - 2 - (7 * u + v)) for u in range((min(p(j) + 1, n - 1) + 6) // 7) for v in range(min(7, min(p(j) + 1, n - 1) - 7 * u))))))

# ---- Derivative d of w_m, with respect to t, on both sides of each joint. Each is given less a common exact number.
def exactTerms(j: Nat, m: Nat, s: Nat) -> Nat: ...
def jointUnit(j: Nat, m: Nat) -> Nat: ...
def jointWords(j: Nat, m: Nat) -> Nat: ...

def edgeFactor(j: Nat, s: Nat, d: Nat, n: Nat) -> Real:
    u = 1 + stop(j, s)
    return 1 if d == 0 else u * n if d == 1 else u * n + u * u * n * (real(n) - 1)

@table(J, 2, longestLead() + 1)
def grow(j: Nat, s: Nat, n: Nat) -> Real:
    return stop(j, s) ** n

@table(M, J, 2, 3)
def exactEdge(m: Nat, j: Nat, s: Nat, d: Nat) -> Real:
    return sum(lead(j, m, n) * edgeFactor(j, s, d, n) * grow(j, s, exactTerms(j, m, s) - n) for n in range(exactTerms(j, m, s)))

def divisor(j: Nat, m: Nat, s: Nat, d: Nat) -> Real:
    return grow(j, s, exactTerms(j, m, s)) * real(p(j)) ** d

@table(M, J + 1, 3)
def common(m: Nat, j: Nat, d: Nat) -> Real:
    return rounded(exactEdge(m, j, 0, d) / divisor(j, m, 0, d), jointUnit(j, m), jointWords(j, m)) if j < J else 0

@table(J, 2, longest() // 32 + 1)
def shrink(j: Nat, s: Nat, b: Nat) -> Real:
    return 1 / stop(j, s) ** (32 * b + 32)

@table(J, 2, 3, longest() + 32)
def edgeWeight(j: Nat, s: Nat, d: Nat, n: Nat) -> Real:
    return edgeFactor(j, s, d, n) * stop(j, s) ** (32 - n % 32)

def inexact(j: Nat, m: Nat, s: Nat, n: Nat) -> Real:
    return rest(j, m, n) if n < exactTerms(j, m, s) or leadLen(j, m) <= n else a(j, m, n)

@table(J, M, 2, 3)
def ringEdge(j: Nat, m: Nat, s: Nat, d: Nat) -> Real:
    return ((exactEdge(m, j, s, d) - common(m, j + s, d) * divisor(j, m, s, d)) / divisor(j, m, s, d)
            + sum(shrink(j, s, b) * sum(inexact(j, m, s, 32 * b + i) * edgeWeight(j, s, d, 32 * b + i) for i in range(32))
                  for b in range(len(j, m) // 32 + 1)) / real(p(j)) ** d)

def mix(d: Nat, n: Nat, x: Real, y: Real, z: Real) -> Real:
    return x if d == 0 else n * x + y if d == 1 else n * (n * x + y) + (n * y + z)

def coreEdge(m: Nat, d: Nat) -> Real:
    return (sum(mix(d, n, coreLead(n, m, 0), coreLead(n, m, 1), coreLead(n, m, 2)) for n in range(N)) - common(m, 0, d)
            + sum(mix(d, n, coreRest(n, m, 0), coreRest(n, m, 1), coreRest(n, m, 2)) for n in range(N)))

k0 = short(kappa)

@table(M, J + 1)
def jump(m: Nat, j: Nat) -> Real:
    y = k0 * exp(joint(j))
    return exp(-y) * (2 + y) ** 2 * sum(abs((ringEdge(j, m, 0, d) if j < J else 0) - (coreEdge(m, d) if j == 0 else ringEdge(j - 1, m, 1, d))) for d in range(3))

# Removing the jumps up to joint(j) changes u_m and its two derivatives by at most drift(j, m, t).
@table(J + 1, M + 2)
def jumps(j: Nat, m: Nat) -> Real:
    return 3 * (1 + real(m)) ** 4 * (1 + (joint(J) - joint(0))) ** 2 * sum(exp(m * joint(i)) * jump(m, i) for i in range(j + 1)) if m < M else 0

def drift(j: Nat, m: Nat, t: Real) -> Real:
    return jumps(j, m) * exp(-(m * t))

@table(J + 1)
def wobble(j: Nat) -> Real:
    return sum(drift(j, m, joint(j)) for m in range(M))

assert wobble(J) + 2 * crude() * R * (5 + (B + 2) * R + kappa ** 2 * R ** 2) < eps * (eta() * R ** 2 * exp(beta() * R))

# ---- The residual of each mode is within its allowance, on each cell of each ring.
def node(j: Nat, cells: Nat, i: Nat) -> Real:
    return short(joint(j) + i * ((joint(j + 1) - joint(j)) / cells))

def xAt(j: Nat, t: Real) -> Real:
    return exp((t - centre(j)) / p(j)) - 1

def coarse(j: Nat) -> Nat: ...
def mostCoarse() -> Nat: ...

@table(J, mostCoarse() + 1)
def knot(j: Nat, i: Nat) -> Real:
    return node(j, coarse(j), i)

@table(J, mostCoarse())
def logX(j: Nat, i: Nat) -> Real:
    return short(log(max(abs(xAt(j, knot(j, i))), abs(xAt(j, knot(j, i + 1))))))

def span(j: Nat, m: Nat) -> Nat:
    return max(len(j, m), max(len(j, below(m)), len(j, m + 1))) + p(j) - (len(j, m) - 2)

def glued(j: Nat, m: Nat, s: Real, t: Real) -> Real:
    return (1 + real(m) ** 2 + abs(Z) * exp(t) + k0 ** 2 * exp(t) ** 2) * drift(j, m, s) + exp(t) * ((drift(j, below(m), s) + drift(j, m + 1, s)) / 2)

# The number of cells on which mode m exceeds its allowance.
def excesses(j: Nat, m: Nat) -> Nat:
    @table(span(j, m))
    def residual(i: Nat) -> Real:
        return abs(wanted(j, m, len(j, m) - 2 + i + 2))
    return sum(0 if exp(-(k0 * exp(knot(j, c)))) / real(p(j)) ** 2 * sum(residual(i) * exp((len(j, m) - 2 + i) * logX(j, c)) for i in range(span(j, m)))
               + glued(j, m, knot(j, c), knot(j, c + 1)) <= allowance(m, knot(j, c), knot(j, c + 1)) else 1 for c in range(coarse(j)))

assert all(0 < coarse(j) and excesses(j, m) == 0 for j in range(J) for m in range(M + 1))

# ---- phi is at least 2 least() wherever r (cos theta - Z) + kappa^2 r^2 < 7. Elsewhere the maximum principle applies.
def fine(j: Nat) -> Nat: ...
def angles() -> Nat: ...
def headTerms(j: Nat) -> Nat: ...
def headModes() -> Nat: ...
def mostHeadTerms() -> Nat: ...

step = short(pi / angles())

@table(angles(), headModes() + 2)
def cosine(i: Nat, m: Nat) -> Real:
    return short(cos(m * (i * step)))

@table(J, headModes(), mostHeadTerms())
def head(j: Nat, m: Nat, n: Nat) -> Real:
    return short(a(j, m, n))

@table(longest(), J)
def tailRow(n: Nat, j: Nat) -> Real:
    return sum(0 if n < headTerms(j) and m < headModes() else abs(a(j, m, n)) for m in range(M))

@table(J)
def tail(j: Nat) -> Real:
    x = short(log(max(abs(1 / stop(j, 0)), abs(1 / stop(j, 1)))))
    return sum(exp(n * x) * tailRow(n, j) for n in range(terms(j)))

# The number of angles at which the cell from s to t fails.
def failures(j: Nat, s: Real, t: Real) -> Nat:
    xs = xAt(j, s)
    xt = xAt(j, t)
    x = max(abs(xs), abs(xt))
    @table(headTerms(j))
    def power(n: Nat) -> Real:
        return xs ** n
    @table(headModes())
    def value(m: Nat) -> Real:
        return short(half(m) * sum(head(j, m, n) * power(n) for n in range(headTerms(j))))
    need = short((2 * least() + wobble(j)) * exp(kappa * exp(t)) + tail(j) + step * sum(m * abs(value(m)) for m in range(headModes()))
                 + (xt - xs) * sum(n * x ** (n - 1) * sum(abs(head(j, m, n)) for m in range(headModes())) for n in range(headTerms(j))))
    wall = short(7 / exp(s) - kappa ** 2 * exp(s) + Z + step)
    return sum(0 if wall <= cosine(i, 1) or need <= sum(value(m) * cosine(i, m) for m in range(headModes())) else 1 for i in range(angles()))

assert 0 < angles() and headModes() <= M
assert all(0 < fine(j) and headTerms(j) <= terms(j)
           and all(failures(j, node(j, fine(j), i), node(j, fine(j), i + 1)) == 0 for i in range(fine(j))) for j in range(J))
```

The certificate's arrays, by value or by size: word: 1407976; start: 16847; scale: 16846; sign: 16846; shortTrim = 18418; roughTrim = 2002; rings = 7; allModes = 1063; lowModes = 18; coreOrder = 192; coreRadius = 1.262177448353619e-29; sigma = 0.0625; amp = 0.003829865140078202; beta = 0.3576267224400523; eta = 5.0632599736407514e-48; far = 285.7872239554805; least = 0.008944527856711989; crude = 1.5335950253926058e-05; families = 8; gamma = [0.15, 0.3, 0.45, 0.6, 0.75, 0.87, 0.94, 0.98]; ratio: 8 × 1064; touch: 8 × 1064 × 2; coreTrim: 193; coreLeadOrder = 26; coreWords: 26 × 26; p = [47, 47, 34, 21, 12, 10, 18]; stop = [[-4.0, 4.0], [-5.0, 5.0], [-6.0, 6.0], [-5.0, 5.0], [-4.0, 4.0], [-5.0, 5.0], [-36.0, 4.86328125]]; modes = [149, 229, 338, 520, 788, 1028, 1063]; terms = [8972, 7745, 7298, 8206, 9524, 11080, 7810]; length: 7 × 1063; leadLength: 7 × 1065; longest = 11180; longestLead = 1728; leadModes = 282; seeds = [193, 491, 949, 1625, 2665, 4241, 6297]; entryTrim: 7 × 699 × 532; entryWords: 7 × 109 × 142; factorTrim: 7 × 353 × 136; factorUnit = [15894, 15898, 15901, 15902, 15904, 15904, 15905]; factorWords = 69; exactTerms: 7 × 1063 × 2; jointUnit: 7 × 1063; jointWords: 7 × 1063; coarse = [144, 114, 68, 53, 78, 231, 387]; mostCoarse = 387; fine = [8, 8, 8, 8, 1024, 8, 8]; angles = 256; headTerms = [3, 15, 20, 26, 42, 32, 2]; headModes = 22; mostHeadTerms = 42.

## Proof

Comments that start with `-->` or `/->` are Lean's own output: what is new in the first goal and its hypotheses before the next tactic, apart from very long entries. In them, … is a subterm that hasn't changed since that goal or hypothesis was last shown.

```lean
/-! ## The energy in the coordinates t = log r and θ -/

noncomputable section
namespace Barta
open MeasureTheory Real Set Filter Topology Function

def ax (k : Fin 2) : Space := EuclideanSpace.single k 1

def pt (t θ : ℝ) : Space := (exp t * cos θ) • ax 0 + (exp t * sin θ) • ax 1

/-- r² (V − E). -/
def W (E t θ : ℝ) : ℝ := exp t * (cos θ - attraction) - E * exp t ^ 2

def Q (E : ℝ) (ψ : Space → ℝ) : ℝ :=
  (∫ x, (gradSq ψ x + potential x * ψ x ^ 2)) - E * ∫ x, ψ x ^ 2

@[simp] lemma pt_zero (t θ : ℝ) : pt t θ 0 = exp t * cos θ := by simp [pt, ax]
@[simp] lemma pt_one (t θ : ℝ) : pt t θ 1 = exp t * sin θ := by simp [pt, ax]

@[simp] lemma norm_pt (t θ : ℝ) : ‖pt t θ‖ = exp t := by
  rw [EuclideanSpace.norm_eq, Fin.sum_univ_two, ← Real.sqrt_sq (exp_pos t).le]
  --> ⊢ √(‖(pt t θ).ofLp 0‖ ^ 2 + ‖(pt t θ).ofLp 1‖ ^ 2) = √(rexp t ^ 2)
  congr 1
  --> ⊢ ‖(pt t θ).ofLp 0‖ ^ 2 + ‖(pt t θ).ofLp 1‖ ^ 2 = rexp t ^ 2
  simp only [pt_zero, pt_one, Real.norm_eq_abs, sq_abs]
  --> ⊢ (rexp t * cos θ) ^ 2 + (rexp t * sin θ) ^ 2 = rexp t ^ 2
  linear_combination exp t ^ 2 * sin_sq_add_cos_sq θ

lemma pt_pi (t : ℝ) : pt t π = pt t (-π) := by simp [pt]

lemma polar {f : Space → ℝ} (hf : Integrable f) :
    Integrable (fun t => ∫ θ in -π..π, exp t ^ 2 * f (pt t θ)) ∧
      ∫ x, f x = ∫ t, ∫ θ in -π..π, exp t ^ 2 * f (pt t θ) := by
  let e : ℝ × ℝ ≃ᵐ Space := MeasurableEquiv.finTwoArrow.symm.trans (MeasurableEquiv.toLp 2 _)
  have he : MeasurePreserving e :=
    (PiLp.volume_preserving_toLp (Fin 2)).comp (volume_preserving_finTwoArrow ℝ).symm
  have h1 : Integrable (f ∘ e) := (he.integrable_comp_emb e.measurableEmbedding).2 hf
  have h2 := (integrableOn_image_iff_integrableOn_abs_det_fderiv_smul volume
    polarCoord.open_target.measurableSet (fun p _ => (hasFDerivAt_polarCoord_symm p).hasFDerivWithinAt)
    polarCoord.symm.injOn (f ∘ e)).1 h1.integrableOn
  --> h2 : IntegrableOn (fun x => |(fderivPolarCoordSymm x).det| • (f ∘ ⇑e) (↑polarCoord.symm x)) polarCoord.target volume
  have h3 : IntegrableOn (fun p : ℝ × ℝ => p.1 • f (e (polarCoord.symm p))) (Ioi 0 ×ˢ Ioo (-π) π) :=
    h2.congr_fun (fun p hp => by
      --> p : ℝ × ℝ;  hp : p ∈ polarCoord.target
      --> ⊢ (fun x => |(fderivPolarCoordSymm x).det| • (f ∘ ⇑e) (↑polarCoord.symm x)) p = p.1 • f (e (↑polarCoord.symm p))
      simp only [det_fderivPolarCoordSymm, abs_of_pos (show 0 < p.1 from hp.1), comp])
      polarCoord.open_target.measurableSet
  let g : ℝ → ℝ := fun r => ∫ θ in Ioo (-π) π, r • f (e (polarCoord.symm (r, θ)))
  have h4 : IntegrableOn g (exp '' univ) := by
    rw [image_univ, range_exp]
    --> ⊢ IntegrableOn g (Ioi 0) volume
    rw [IntegrableOn, Measure.volume_eq_prod, ← Measure.prod_restrict] at h3
    --> h3 : Integrable … ((volume.restrict (Ioi 0)).prod (volume.restrict (Ioo (-π) π)))
    exact h3.integral_prod_left
  have h5 : ∫ x, f x = ∫ r in exp '' univ, g r := by
    rw [image_univ, range_exp, ← he.integral_comp e.measurableEmbedding, ← integral_comp_polarCoord_symm]
    --> ⊢ ∫ (p : ℝ × ℝ) in polarCoord.target, p.1 • f (e (↑polarCoord.symm p)) = ∫ (r : ℝ) in Ioi 0, g r
    exact setIntegral_prod _ h3
  have hd : ∀ x ∈ (univ : Set ℝ), HasDerivWithinAt exp (exp x) univ x :=
    fun x _ => (hasDerivAt_exp x).hasDerivWithinAt
  have h6 : ∀ t, |exp t| • g (exp t) = ∫ θ in -π..π, exp t ^ 2 * f (pt t θ) := by
    intro t
    --> t : ℝ
    rw [intervalIntegral.integral_of_le (by linarith [pi_pos]), integral_Ioc_eq_integral_Ioo, ← integral_smul]
    --> ⊢ ∫ (a : ℝ) in Ioo (-π) π, |rexp t| • rexp t • f (e (↑polarCoord.symm (rexp t, a))) = ∫ (t_1 : ℝ) in Ioo (-π) π, rexp t ^ 2 * f (pt t t_1) ∂volume
    congr 1; ext θ
    --> θ : ℝ  ⊢ |rexp t| • rexp t • f (e (↑polarCoord.symm (rexp t, θ))) = rexp t ^ 2 * f (pt t θ)
    have : e (polarCoord.symm (exp t, θ)) = pt t θ := by
      ext k; /-> k : Fin 2  ⊢ (e (↑polarCoord.symm (rexp t, θ))).ofLp k = (pt t θ).ofLp k -/ fin_cases k <;> simp [e]
    rw [this, abs_exp]; simp only [smul_eq_mul]; /-> ⊢ rexp t * (rexp t * f (pt t θ)) = rexp t ^ 2 * f (pt t θ) -/ ring
  rw [integrableOn_image_iff_integrableOn_abs_deriv_smul .univ hd exp_injective.injOn] at h4
  --> h4 : IntegrableOn (fun x => |rexp x| • g (rexp x)) univ volume
  rw [integral_image_eq_integral_abs_deriv_smul .univ hd exp_injective.injOn] at h5
  --> h5 : ∫ (x : Space), f x = ∫ (x : ℝ) in univ, |rexp x| • g (rexp x)
  simp only [h6, integrableOn_univ, Measure.restrict_univ] at h4 h5
  --> h4 : Integrable (fun x => ∫ (θ : ℝ) in -π..π, rexp x ^ 2 * f (pt x θ)) volume
  --> h5 : ∫ (x : Space), f x = ∫ (x : ℝ), ∫ (θ : ℝ) in -π..π, rexp x ^ 2 * f (pt x θ)
  exact ⟨h4, h5⟩

lemma potential_loc : LocallyIntegrable potential := by
  refine locallyIntegrable_of_norm_le_rpow (C := 1 + |attraction|) (α := 1) (by simp) (by simp)
    (.of_forall fun x => ?_) (Measurable.aestronglyMeasurable (by unfold potential; /-> ⊢ Measurable fun x => x.ofLp 0 / ‖x‖ ^ 2 - attraction / ‖x‖ -/ fun_prop))
  --> x : Space  ⊢ ‖potential x‖ ≤ (1 + |attraction|) * ‖x‖ ^ (-1)
  rw [rpow_neg_one]
  --> ⊢ ‖potential x‖ ≤ (1 + |attraction|) * ‖x‖⁻¹
  have h : |x 0 / ‖x‖| ≤ 1 := by
    rw [abs_div, abs_norm]; /-> ⊢ |x.ofLp 0| / ‖x‖ ≤ 1 -/ exact div_le_one_of_le₀ (PiLp.norm_apply_le x 0) (norm_nonneg _)
  rw [show potential x = (x 0 / ‖x‖ - attraction) * ‖x‖⁻¹ by unfold potential; /-> ⊢ x.ofLp 0 / ‖x‖ ^ 2 - attraction / ‖x‖ = (x.ofLp 0 / ‖x‖ - attraction) * ‖x‖⁻¹ -/ ring,
    norm_mul, norm_inv, norm_norm]
  --> ⊢ ‖x.ofLp 0 / ‖x‖ - attraction‖ * ‖x‖⁻¹ ≤ (1 + |attraction|) * ‖x‖⁻¹
  gcongr
  --> ⊢ ‖x.ofLp 0 / ‖x‖ - attraction‖ ≤ 1 + |attraction|
  exact (abs_sub _ _).trans (by linarith)

lemma int_sq {V g : Space → ℝ} (hV : LocallyIntegrable V) (hg : Continuous g) (hs : HasCompactSupport g) :
    Integrable fun x => V x * g x ^ 2 := by
  simp only [sq]
  --> ⊢ Integrable (fun x => V x * (g x * g x)) volume
  exact hV.integrable_smul_right_of_hasCompactSupport (g := fun x => g x * g x) (hg.mul hg) hs.mul_left

lemma int_sq' {g : Space → ℝ} (hg : Continuous g) (hs : HasCompactSupport g) :
    Integrable fun x => g x ^ 2 := by
  simpa using int_sq (locallyIntegrable_const 1) hg hs

def pd (ψ : Space → ℝ) (k : Fin 2) (x : Space) : ℝ := fderiv ℝ ψ x (ax k)

lemma gradSq_eq (ψ : Space → ℝ) (x : Space) : gradSq ψ x = pd ψ 0 x ^ 2 + pd ψ 1 x ^ 2 :=
  Fin.sum_univ_two _

lemma pd_cont {ψ : Space → ℝ} (h : ContDiff ℝ 1 ψ) (k : Fin 2) : Continuous (pd ψ k) :=
  (h.continuous_fderiv one_ne_zero).clm_apply continuous_const

lemma pd_supp {ψ : Space → ℝ} (h : HasCompactSupport ψ) (k : Fin 2) : HasCompactSupport (pd ψ k) :=
  h.fderiv_apply ℝ _

lemma polar_form {ψ : Space → ℝ} (h : ContDiff ℝ 1 ψ) (hs : HasCompactSupport ψ) (E : ℝ) :
    ∃ Pt Pa H : ℝ → ℝ → ℝ, (∀ t θ, HasDerivAt (fun t => ψ (pt t θ)) (Pt t θ) t) ∧
      (∀ t θ, HasDerivAt (fun θ => ψ (pt t θ)) (Pa t θ) θ) ∧
      Continuous ↿Pt ∧ Continuous ↿Pa ∧ Continuous ↿H ∧
      (∀ t θ, H t θ = Pt t θ ^ 2 + Pa t θ ^ 2 + W E t θ * ψ (pt t θ) ^ 2) ∧
      Integrable (fun t => ∫ θ in -π..π, H t θ) ∧ Q E ψ = ∫ t, ∫ θ in -π..π, H t θ := by
  have c0 := pd_cont h 0
  --> c0 : Continuous (pd ψ 0)
  have c1 := pd_cont h 1
  --> c1 : Continuous (pd ψ 1)
  have c := h.continuous
  --> c : Continuous ψ
  have i1 : Integrable fun x => gradSq ψ x + potential x * ψ x ^ 2 := by
    simp only [gradSq_eq]
    --> ⊢ Integrable (fun x => pd ψ 0 x ^ 2 + pd ψ 1 x ^ 2 + potential x * ψ x ^ 2) volume
    exact ((int_sq' c0 (pd_supp hs 0)).add (int_sq' c1 (pd_supp hs 1))).add (int_sq potential_loc c hs)
  have i2 := (int_sq' c hs).const_mul E
  --> i2 : Integrable (fun x => E * ψ x ^ 2) volume
  have hp := polar (i1.sub i2)
  --> hp : Integrable (fun t => ∫ (θ : ℝ) in -π..π, rexp t ^ 2 * ((fun x => gradSq ψ x + potential x * ψ x ^ 2) - fun x => E * ψ x ^ 2) (pt t θ)) volume ∧ ∫ (x : Space), ((fun x => gradSq ψ x + potential x * ψ x ^ 2) - fun x => E * ψ x ^ 2) x = ∫ (t : ℝ), ∫ (θ : ℝ) in -π..π, rexp t ^ 2 * ((fun x => gradSq ψ x + potential x * ψ x ^ 2) - fun x => E * ψ x ^ 2) (pt t θ)
  have hd := fun x => (h.differentiable one_ne_zero x).hasFDerivAt
  --> hd : ∀ (x : Space), HasFDerivAt ψ (fderiv ℝ ψ x) x
  let Pt := fun t θ => exp t * cos θ * pd ψ 0 (pt t θ) + exp t * sin θ * pd ψ 1 (pt t θ)
  let Pa := fun t θ => exp t * -sin θ * pd ψ 0 (pt t θ) + exp t * cos θ * pd ψ 1 (pt t θ)
  have key : ∀ t θ, exp t ^ 2 * (gradSq ψ (pt t θ) + potential (pt t θ) * ψ (pt t θ) ^ 2 - E * ψ (pt t θ) ^ 2)
      = Pt t θ ^ 2 + Pa t θ ^ 2 + W E t θ * ψ (pt t θ) ^ 2 := by
    intro t θ
    --> t θ : ℝ
    have : exp t ^ 2 * potential (pt t θ) = exp t * (cos θ - attraction) := by
      simp only [potential, norm_pt, pt_zero]; /-> ⊢ rexp t ^ 2 * (rexp t * cos θ / rexp t ^ 2 - attraction / rexp t) = rexp t * (cos θ - attraction) -/ field_simp
    simp only [gradSq_eq, Pt, Pa, W]
    --> ⊢ rexp t ^ 2 * (pd ψ 0 (pt t θ) ^ 2 + pd ψ 1 (pt t θ) ^ 2 + potential (pt t θ) * ψ (pt t θ) ^ 2 - E * ψ (pt t θ) ^ 2) = (rexp t * cos θ * pd ψ 0 (pt t θ) + rexp t * sin θ * pd ψ 1 (pt t θ)) ^ 2 + (rexp t * -sin θ * pd ψ 0 (pt t θ) + rexp t * cos θ * pd ψ 1 (pt t θ)) ^ 2 + (rexp t * (cos θ - attraction) - E * rexp t ^ 2) * ψ (pt t θ) ^ 2
    linear_combination ψ (pt t θ) ^ 2 * this -
      exp t ^ 2 * (pd ψ 0 (pt t θ) ^ 2 + pd ψ 1 (pt t θ) ^ 2) * sin_sq_add_cos_sq θ
  simp only [Pi.sub_apply, key] at hp
  --> hp : Integrable (fun t => ∫ (θ : ℝ) in -π..π, Pt t θ ^ 2 + Pa t θ ^ 2 + W E t θ * ψ (pt t θ) ^ 2) volume ∧ ∫ (x : Space), gradSq ψ x + potential x * ψ x ^ 2 - E * ψ x ^ 2 = ∫ (t : ℝ), ∫ (θ : ℝ) in -π..π, Pt t θ ^ 2 + Pa t θ ^ 2 + W E t θ * ψ (pt t θ) ^ 2
  refine ⟨Pt, Pa, _, fun t θ => ?_, fun t θ => ?_, ?_, ?_, ?_, fun _ _ => rfl, hp.1, ?_⟩
  --> t θ : ℝ  ⊢ HasDerivAt (fun t => ψ (pt t θ)) (Pt t θ) t
  · refine ((hd _).comp_hasDerivAt t ((((hasDerivAt_exp t).mul_const (cos θ)).smul_const (ax 0)).fun_add
      (((hasDerivAt_exp t).mul_const (sin θ)).smul_const (ax 1)))).congr_deriv ?_
    --> ⊢ (fderiv ℝ ψ ((rexp t * cos θ) • ax 0 + (rexp t * sin θ) • ax 1)) ((rexp t * cos θ) • ax 0 + (rexp t * sin θ) • ax 1) = Pt t θ
    simp only [map_add, map_smul]; /-> ⊢ (rexp t * cos θ) • … (ax 0) + (rexp t * sin θ) • (fderiv ℝ ψ …) (ax 1) = Pt t θ -/ rfl
  --> t θ : ℝ  ⊢ HasDerivAt (fun θ => ψ (pt t θ)) (Pa t θ) θ
  · refine ((hd _).comp_hasDerivAt θ ((((hasDerivAt_cos θ).const_mul (exp t)).smul_const (ax 0)).fun_add
      (((hasDerivAt_sin θ).const_mul (exp t)).smul_const (ax 1)))).congr_deriv ?_
    --> ⊢ (fderiv ℝ ψ ((rexp t * cos θ) • ax 0 + (rexp t * sin θ) • ax 1)) ((rexp t * -sin θ) • ax 0 + (rexp t * cos θ) • ax 1) = Pa t θ
    simp only [map_add, map_smul]; /-> ⊢ (rexp t * -sin θ) • … (ax 0) + (rexp t * cos θ) • (fderiv ℝ ψ ((rexp t * cos θ) • ax 0 + (rexp t * sin θ) • ax 1)) (ax 1) = Pa t θ -/ rfl
  --> ⊢ Continuous ↿Pt
  · simp only [Pt, pt]; /-> ⊢ Continuous ↿fun t θ => rexp t * cos θ * pd ψ 0 ((rexp t * cos θ) • ax 0 + (rexp t * sin θ) • ax 1) + rexp t * sin θ * pd ψ 1 ((rexp t * cos θ) • ax 0 + (rexp t * sin θ) • ax 1) -/ fun_prop
  --> ⊢ Continuous ↿Pa
  · simp only [Pa, pt]; /-> ⊢ Continuous ↿fun t θ => rexp t * -sin θ * pd ψ 0 ((rexp t * cos θ) • ax 0 + (rexp t * sin θ) • ax 1) + rexp t * cos θ * pd ψ 1 ((rexp t * cos θ) • ax 0 + (rexp t * sin θ) • ax 1) -/ fun_prop
  --> ⊢ Continuous ↿fun x x_1 => Pt x x_1 ^ 2 + Pa x x_1 ^ 2 + W E x x_1 * ψ (pt x x_1) ^ 2
  · simp only [Pt, Pa, pt, W]; fun_prop
  --> ⊢ Q E ψ = ∫ (t : ℝ), ∫ (θ : ℝ) in -π..π, Pt t θ ^ 2 + Pa t θ ^ 2 + W E t θ * ψ (pt t θ) ^ 2
  · rw [← hp.2, integral_sub i1 i2, integral_const_mul, Q]

/-- The divergence theorem on an annulus, as an inequality. -/
lemma annulus {a b c : ℝ} (hab : a ≤ b) (F G Ft Ga H : ℝ → ℝ → ℝ)
    (hF : ∀ t ∈ Icc a b, ∀ θ, HasDerivAt (fun t => F t θ) (Ft t θ) t)
    (hG : ∀ t ∈ Icc a b, ∀ θ, HasDerivAt (G t) (Ga t θ) θ)
    (cF : ContinuousOn (uncurry Ft) (Icc a b ×ˢ univ)) (cG : ContinuousOn (uncurry Ga) (Icc a b ×ˢ univ))
    (cH : Continuous ↿H) (per : ∀ t, G t π = G t (-π))
    (hle : ∀ t ∈ Icc a b, ∀ θ, Ft t θ + Ga t θ ≤ H t θ) (hc : ∀ θ, c ≤ F b θ - F a θ) :
    2 * π * c ≤ ∫ t in a..b, ∫ θ in -π..π, H t θ := by
  have hπ : -π ≤ π := by linarith [pi_pos]
  have int : ∀ K : ℝ → ℝ → ℝ, ContinuousOn (uncurry K) (Icc a b ×ˢ univ) →
      Integrable (uncurry K) ((volume.restrict (Ioc a b)).prod (volume.restrict (Ioc (-π) π))) := by
    intro K hK
    --> K : ℝ → ℝ → ℝ;  hK : ContinuousOn (uncurry K) (Icc a b ×ˢ univ)
    rw [Measure.prod_restrict]
    --> ⊢ Integrable (uncurry K) ((volume.prod volume).restrict (Ioc a b ×ˢ Ioc (-π) π))
    exact ((hK.mono (prod_mono_right (subset_univ (Icc (-π) π)))).integrableOn_compact
      (isCompact_Icc.prod isCompact_Icc)).mono_set (Set.prod_mono Ioc_subset_Icc_self Ioc_subset_Icc_self)
  have sl : ∀ K : ℝ → ℝ → ℝ, ContinuousOn (uncurry K) (Icc a b ×ˢ univ) → ∀ t ∈ Icc a b,
      IntervalIntegrable (K t) volume (-π) π := fun K hK t ht =>
    (hK.comp_continuous (Continuous.prodMk_right t) fun _ => ⟨ht, trivial⟩).intervalIntegrable _ _
  simp only [intervalIntegral.integral_of_le hab, intervalIntegral.integral_of_le hπ]
  --> ⊢ 2 * π * c ≤ ∫ (t : ℝ) in Ioc a b, ∫ (θ : ℝ) in Ioc (-π) π, H t θ ∂volume ∂volume
  calc 2 * π * c = ∫ _ in Ioc (-π) π, c := by
        rw [← intervalIntegral.integral_of_le hπ, intervalIntegral.integral_const, smul_eq_mul]; /-> ⊢ 2 * π * c = (π - -π) * c -/ ring
    _ ≤ ∫ θ in Ioc (-π) π, ∫ t in Ioc a b, Ft t θ := by
        refine integral_mono (integrable_const c) (int Ft cF).integral_prod_right fun θ => ?_
        --> θ : ℝ  ⊢ c ≤ ∫ (t : ℝ) in Ioc a b, Ft t θ
        simp only
        rw [← intervalIntegral.integral_of_le hab, intervalIntegral.integral_eq_sub_of_hasDerivAt
          (f := fun t => F t θ) (fun t ht => hF t (uIcc_of_le hab ▸ ht) θ)]
        --> ⊢ c ≤ F b θ - F a θ
        · exact hc θ
        --> ⊢ IntervalIntegrable (fun t => Ft t θ) volume a b
        · exact (cF.comp (Continuous.prodMk_left θ).continuousOn fun t ht => ⟨ht, trivial⟩).intervalIntegrable_of_Icc hab
    _ = ∫ t in Ioc a b, ∫ θ in Ioc (-π) π, Ft t θ := (integral_integral_swap (int Ft cF)).symm
    _ ≤ _ := by
        refine setIntegral_mono_on (int Ft cF).integral_prod_left (int H cH.continuousOn).integral_prod_left
          measurableSet_Ioc fun t ht => ?_
        --> t : ℝ;  ht : t ∈ Ioc a b  ⊢ ∫ (θ : ℝ) in Ioc (-π) π, Ft t θ ≤ ∫ (θ : ℝ) in Ioc (-π) π, H t θ ∂volume
        have ht := Ioc_subset_Icc_self ht
        --> ht : t ∈ Icc a b
        have := intervalIntegral.integral_mono_on hπ ((sl Ft cF t ht).add (sl Ga cG t ht))
          (sl H cH.continuousOn t ht) fun θ _ => hle t ht θ
        --> this : ∫ (u : ℝ) in -π..π, Ft t u + Ga t u ≤ ∫ (u : ℝ) in -π..π, H t u
        rw [intervalIntegral.integral_add (sl Ft cF t ht) (sl Ga cG t ht),
          intervalIntegral.integral_eq_sub_of_hasDerivAt (fun θ _ => hG t ht θ) (sl Ga cG t ht), per] at this
        --> this : (∫ (x : ℝ) in -π..π, Ft t x) + (G t (-π) - G t (-π)) ≤ ∫ (u : ℝ) in -π..π, H t u
        simpa only [intervalIntegral.integral_of_le hπ, sub_self, add_zero] using this

/-! ## The claim extends to once differentiable states -/

def bump (n : ℕ) : ContDiffBump (0 : Space) :=
  ⟨1 / (n + 1) / 2, 1 / (n + 1), by positivity, half_lt_self (by positivity)⟩

def moll (n : ℕ) (g : Space → ℝ) : Space → ℝ :=
  convolution ((bump n).normed volume) g (ContinuousLinearMap.lsmul ℝ ℝ) volume

lemma moll_smooth (n : ℕ) {g : Space → ℝ} (hg : Continuous g) : ContDiff ℝ (⊤ : ℕ∞) (moll n g) :=
  (bump n).hasCompactSupport_normed.contDiff_convolution_left _ (bump n).contDiff_normed hg.locallyIntegrable

lemma moll_tendsto {V g : Space → ℝ} (hV : LocallyIntegrable V) (hg : Continuous g) (hs : HasCompactSupport g) :
    Tendsto (fun n => ∫ x, V x * moll n g x ^ 2) atTop (𝓝 (∫ x, V x * g x ^ 2)) := by
  obtain ⟨C, hC⟩ := hg.bounded_above_of_compact_support hs
  --> C : ℝ;  hC : ∀ (x : Space), ‖g x‖ ≤ C
  obtain ⟨R, -, hR⟩ := hs.exists_pos_le_norm
  --> R : ℝ;  hR : ∀ (x : Space), R ≤ ‖x‖ → g x = 0
  refine tendsto_integral_of_dominated_convergence
    ((Metric.closedBall 0 (R + 1)).indicator fun x => ‖V x‖ * (3 * C) ^ 2)
    (fun n => hV.aestronglyMeasurable.mul ((moll_smooth n hg).continuous.pow 2).aestronglyMeasurable)
    ((integrable_indicator_iff measurableSet_closedBall).2
      ((hV.integrableOn_isCompact (isCompact_closedBall _ _)).norm.mul_const _))
    (fun n => .of_forall fun x => ?_) (.of_forall fun x => ?_)
  --> n : ℕ;  x : Space
  --> ⊢ ‖V x * moll n g x ^ 2‖ ≤ (Metric.closedBall 0 (R + 1)).indicator (fun x => ‖V x‖ * (3 * C) ^ 2) x
  · by_cases hx : x ∈ Metric.closedBall 0 (R + 1)
    --> hx : x ∈ Metric.closedBall 0 (R + 1)
    · rw [indicator_of_mem hx, norm_mul, norm_pow]
      --> ⊢ ‖V x‖ * ‖moll n g x‖ ^ 2 ≤ ‖V x‖ * (3 * C) ^ 2
      have : dist (moll n g x) (g x) ≤ C + C := (bump n).dist_normed_convolution_le hg.aestronglyMeasurable
        fun y _ => (dist_le_norm_add_norm _ _).trans (add_le_add (hC _) (hC _))
      rw [dist_eq_norm] at this
      --> this : ‖moll n g x - g x‖ ≤ C + C
      gcongr
      --> ⊢ ‖moll n g x‖ ≤ 3 * C
      linarith [norm_sub_norm_le (moll n g x) (g x), hC x]
    --> hx : x ∉ Metric.closedBall 0 (R + 1)
    · rw [indicator_of_notMem hx]
      --> ⊢ ‖V x * moll n g x ^ 2‖ ≤ 0
      rw [mem_closedBall_zero_iff, not_le] at hx
      --> hx : R + 1 < ‖x‖
      have h1 : (bump n).rOut ≤ 1 := div_le_one_of_le₀ (by simp) (by positivity)
      have : dist (moll n g x) (g x) ≤ 0 := (bump n).dist_normed_convolution_le hg.aestronglyMeasurable
        fun y hy => by
          --> y : Space;  hy : y ∈ Metric.ball x (bump n).rOut  ⊢ dist (g y) (g x) ≤ 0
          rw [mem_ball_iff_norm'] at hy
          --> hy : ‖x - y‖ < (bump n).rOut
          rw [hR x (by linarith), hR y (by linarith [norm_sub_norm_le x y]), dist_self]
      rw [dist_le_zero.1 this, hR x (by linarith)]; /-> ⊢ ‖V x * 0 ^ 2‖ ≤ 0 -/ simp
  --> x : Space  ⊢ Tendsto (fun n => V x * moll n g x ^ 2) atTop (𝓝 (V x * g x ^ 2))
  · exact ((ContDiffBump.convolution_tendsto_right_of_continuous (φ := bump)
      tendsto_one_div_add_atTop_nhds_zero_nat hg x).pow 2).const_mul _

lemma Q_nonneg {E : ℝ} (hE : Claim E) {ψ : Space → ℝ} (h : ContDiff ℝ 1 ψ) (hs : HasCompactSupport ψ) :
    0 ≤ Q E ψ := by
  have split : ∀ φ : Space → ℝ, ContDiff ℝ 1 φ → HasCompactSupport φ → Q E φ =
      (∫ x, 1 * pd φ 0 x ^ 2) + (∫ x, 1 * pd φ 1 x ^ 2) + (∫ x, potential x * φ x ^ 2) - E * ∫ x, 1 * φ x ^ 2 := by
    intro φ h hs
    --> φ : Space → ℝ;  h : ContDiff ℝ 1 φ;  hs : HasCompactSupport φ
    have i := fun k => int_sq' (pd_cont h k) (pd_supp hs k)
    --> i : ∀ (k : Fin 2), Integrable (fun x => pd φ k x ^ 2) volume
    simp only [Q, gradSq_eq, one_mul]
    --> ⊢ (∫ (x : Space), pd φ 0 x ^ 2 + pd φ 1 x ^ 2 + potential x * φ x ^ 2) - E * ∫ (x : Space), φ x ^ 2 = (((∫ (x : Space), pd φ 0 x ^ 2) + ∫ (x : Space), pd φ 1 x ^ 2) + …) - E * ∫ (x : Space), φ x ^ 2
    rw [integral_add (by exact (i 0).add (i 1)) (int_sq potential_loc h.continuous hs), integral_add (i 0) (i 1)]
  have hpd : ∀ n k, pd (moll n ψ) k = moll n (pd ψ k) := by
    intro n k; ext x
    --> n : ℕ;  k : Fin 2;  x : Space  ⊢ pd (moll n ψ) k x = moll n (pd ψ k) x
    have l := ((bump n).integrable_normed (μ := volume)).locallyIntegrable
    --> l : LocallyIntegrable ((bump n).normed volume) volume
    rw [pd, moll, (hs.hasFDerivAt_convolution_right _ l h x).fderiv,
      convolution_precompR_apply _ l (hs.fderiv ℝ) (h.continuous_fderiv one_ne_zero)]
    --> ⊢ convolution ((bump n).normed volume) (fun a => (fderiv ℝ ψ a) (ax k)) (ContinuousLinearMap.lsmul ℝ ℝ) volume x = moll n (pd ψ k) x
    rfl
  have one : LocallyIntegrable fun _ : Space => (1 : ℝ) := locallyIntegrable_const 1
  --> one : LocallyIntegrable (fun x => 1) volume
  have t := fun k => moll_tendsto one (pd_cont h k) (pd_supp hs k)
  --> t : ∀ (k : Fin 2), Tendsto (fun n => ∫ (x : Space), 1 * moll n (pd ψ k) x ^ 2) atTop (𝓝 (∫ (x : Space), 1 * pd ψ k x ^ 2))
  rw [split ψ h hs]
  --> ⊢ 0 ≤ (((∫ (x : Space), 1 * pd ψ 0 x ^ 2) + ∫ (x : Space), 1 * pd ψ 1 x ^ 2) + ∫ (x : Space), potential x * ψ x ^ 2) - E * ∫ (x : Space), 1 * ψ x ^ 2
  refine ge_of_tendsto' ((((t 0).add (t 1)).add (moll_tendsto potential_loc h.continuous hs)).sub
    ((moll_tendsto one h.continuous hs).const_mul E)) fun n => ?_
  --> n : ℕ
  --> ⊢ 0 ≤ (((∫ (x : Space), 1 * moll n (pd ψ 0) x ^ 2) + ∫ (x : Space), 1 * moll n (pd ψ 1) x ^ 2) + ∫ (x : Space), potential x * moll n ψ x ^ 2) - E * ∫ (x : Space), 1 * moll n ψ x ^ 2
  have s : HasCompactSupport (moll n ψ) := (bump n).hasCompactSupport_normed.convolution _ hs
  have d := moll_smooth n h.continuous
  --> d : ContDiff ℝ (↑⊤) (moll n ψ)
  rw [← hpd, ← hpd, ← split _ (d.of_le (by simp)) s]
  --> ⊢ 0 ≤ Q E (moll n ψ)
  exact sub_nonneg.2 (hE _ d s)

end Barta
end

/-! ## Barta's inequality, its reverse, and the maximum principle -/

noncomputable section
namespace Barta
open MeasureTheory Real Set Filter Topology Function

/-- A function with its two continuous derivatives. -/
structure Jet (u u1 u2 : ℝ → ℝ) : Prop where
  d1 : ∀ t, HasDerivAt u (u1 t) t
  d2 : ∀ t, HasDerivAt u1 (u2 t) t
  c2 : Continuous u2

lemma Jet.c0 {u u1 u2 : ℝ → ℝ} (h : Jet u u1 u2) : Continuous u :=
  continuous_iff_continuousAt.2 fun t => (h.d1 t).continuousAt
lemma Jet.c1 {u u1 u2 : ℝ → ℝ} (h : Jet u u1 u2) : Continuous u1 :=
  continuous_iff_continuousAt.2 fun t => (h.d2 t).continuousAt
lemma Jet.mul {u u1 u2 : ℝ → ℝ} (h : Jet u u1 u2) (c : ℝ) :
    Jet (fun t => c * u t) (fun t => c * u1 t) (fun t => c * u2 t) :=
  ⟨fun t => (h.d1 t).const_mul c, fun t => (h.d2 t).const_mul c, continuous_const.mul h.c2⟩

/-- A function on the punctured plane, with its first two derivatives in t and in the angle. -/
structure Trial (f ft ftt fa faa : ℝ → ℝ → ℝ) : Prop where
  dt : ∀ t θ, HasDerivAt (fun t => f t θ) (ft t θ) t
  dtt : ∀ t θ, HasDerivAt (fun t => ft t θ) (ftt t θ) t
  da : ∀ t θ, HasDerivAt (f t) (fa t θ) θ
  daa : ∀ t θ, HasDerivAt (fa t) (faa t θ) θ
  c : Continuous ↿f
  ct : Continuous ↿ft
  ctt : Continuous ↿ftt
  ca : Continuous ↿fa
  caa : Continuous ↿faa
  per : ∀ t, Periodic (f t) (2 * π)
  pera : ∀ t, Periodic (fa t) (2 * π)
  plane : ∃ g : Space → ℝ, (∀ x, x ≠ 0 → ContDiffAt ℝ 1 g x) ∧ ∀ t θ, g (pt t θ) = f t θ

variable {f ft ftt fa faa : ℝ → ℝ → ℝ}

lemma Trial.add {g gt gtt ga gaa : ℝ → ℝ → ℝ} (h : Trial f ft ftt fa faa) (k : Trial g gt gtt ga gaa) :
    Trial (fun t θ => f t θ + g t θ) (fun t θ => ft t θ + gt t θ) (fun t θ => ftt t θ + gtt t θ)
      (fun t θ => fa t θ + ga t θ) (fun t θ => faa t θ + gaa t θ) := by
  obtain ⟨u, hu, hu'⟩ := h.plane
  --> u : Space → ℝ;  hu : ∀ (x : Space), x ≠ 0 → ContDiffAt ℝ 1 u x;  hu' : ∀ (t θ : ℝ), u (pt t θ) = f t θ
  obtain ⟨v, hv, hv'⟩ := k.plane
  --> v : Space → ℝ;  hv : ∀ (x : Space), x ≠ 0 → ContDiffAt ℝ 1 v x;  hv' : ∀ (t θ : ℝ), v (pt t θ) = g t θ
  exact ⟨fun t θ => (h.dt t θ).add (k.dt t θ), fun t θ => (h.dtt t θ).add (k.dtt t θ),
    fun t θ => (h.da t θ).add (k.da t θ), fun t θ => (h.daa t θ).add (k.daa t θ),
    h.c.add k.c, h.ct.add k.ct, h.ctt.add k.ctt, h.ca.add k.ca, h.caa.add k.caa,
    fun t => (h.per t).add (k.per t), fun t => (h.pera t).add (k.pera t),
    fun x => u x + v x, fun x hx => (hu x hx).add (hv x hx), fun t θ => by simp only [hu', hv']⟩

lemma Jet.trial {u u1 u2 : ℝ → ℝ} (h : Jet u u1 u2) (m : ℕ) :
    Trial (fun t θ => u t * cos (m * θ)) (fun t θ => u1 t * cos (m * θ)) (fun t θ => u2 t * cos (m * θ))
      (fun t θ => -m * u t * sin (m * θ)) (fun t θ => -m ^ 2 * u t * cos (m * θ)) := by
  have c0 := h.c0
  --> c0 : Continuous u
  have c1 := h.c1
  --> c1 : Continuous u1
  have c2 := h.c2
  --> c2 : Continuous u2
  refine ⟨fun t θ => (h.d1 t).mul_const _, fun t θ => (h.d2 t).mul_const _,
    fun t θ => (((hasDerivAt_id' θ).const_mul (m : ℝ)).cos.const_mul _).congr_deriv (by ring),
    fun t θ => (((hasDerivAt_id' θ).const_mul (m : ℝ)).sin.const_mul _).congr_deriv (by ring),
    by fun_prop, by fun_prop, by fun_prop, by fun_prop, by fun_prop,
    fun t θ => by simp only [mul_add, cos_add_nat_mul_two_pi],
    fun t θ => by simp only [mul_add, sin_add_nat_mul_two_pi],
    fun x => u (log ‖x‖) * (Polynomial.Chebyshev.T ℝ m).eval (x 0 / ‖x‖), fun x hx => ?_, fun t θ => by simp⟩
  --> x : Space;  hx : x ≠ 0
  --> ⊢ ContDiffAt ℝ 1 (fun x => u (log ‖x‖) * Polynomial.eval (x.ofLp 0 / ‖x‖) (Polynomial.Chebyshev.T ℝ ↑m)) x
  have hu : ContDiff ℝ 1 u := contDiff_one_iff_deriv.2 ⟨fun t => (h.d1 t).differentiableAt, by
    --> ⊢ Continuous (deriv u)
    rwa [show deriv u = u1 from funext fun t => (h.d1 t).deriv]⟩
  have hn : ContDiffAt ℝ 1 (fun x : Space => ‖x‖) x := contDiffAt_norm ℝ hx
  have hx' := norm_ne_zero_iff.2 hx
  --> hx' : ‖x‖ ≠ 0
  have hT : ContDiff ℝ 1 fun y : ℝ => (Polynomial.Chebyshev.T ℝ m).eval y := by
    simp only [Polynomial.eval_eq_sum_range]; /-> ⊢ ContDiff ℝ 1 fun y => ∑ i ∈ Finset.range ((Polynomial.Chebyshev.T ℝ ↑m).natDegree + 1), (Polynomial.Chebyshev.T ℝ ↑m).coeff i * y ^ i -/ fun_prop
  have h0 : ContDiffAt ℝ 1 (fun x : Space => x 0) x := by fun_prop
  exact (hu.contDiffAt.comp x (hn.log hx')).mul (hT.contDiffAt.comp x (h0.div hn hx'))

lemma Trial.radial {u u1 u2 : ℝ → ℝ} (h : Trial f ft ftt fa faa) (k : Jet u u1 u2) :
    Trial (fun t θ => f t θ + u t) (fun t θ => ft t θ + u1 t) (fun t θ => ftt t θ + u2 t) fa faa := by
  simpa using h.add (k.trial 0)

lemma per_pi {g : ℝ → ℝ} (h : Periodic g (2 * π)) : g π = g (-π) := by
  rw [← h (-π)]; congr 1; /-> ⊢ π = -π + 2 * π -/ ring

/-- **Barta's inequality.** The local energy of a positive `f` is at least `E` in a disc, `f` rises at the rim,
and the potential is at least `E` outside. -/
theorem barta (h : Trial f ft ftt fa faa) {E T : ℝ} (pos : ∀ t ≤ T, ∀ θ, 0 < f t θ)
    (loc : ∀ t ≤ T, ∀ θ, ftt t θ + faa t θ ≤ W E t θ * f t θ) (rim : ∀ θ, 0 ≤ ft T θ)
    (out : ∀ t, T ≤ t → ∀ θ, 0 ≤ W E t θ)
    (origin : ∀ e > 0, ∀ᶠ t in atBot, ∀ θ, ft t θ ≤ e * f t θ) : Claim E := by
  intro ψ hψ hs
  --> ψ : Space → ℝ;  hψ : ContDiff ℝ (↑⊤) ψ;  hs : HasCompactSupport ψ
  --> ⊢ E * ∫ (x : Space), ψ x ^ 2 ≤ ∫ (x : Space), gradSq ψ x + potential x * ψ x ^ 2
  obtain ⟨Pt, Pa, H, dt, da, ct, ca, cH, hH, hi, hQ⟩ := polar_form (hψ.of_le (by simp)) hs E
  --> Pt Pa H : ℝ → ℝ → ℝ;  dt : ∀ (t θ : ℝ), HasDerivAt (fun t => ψ (pt t θ)) (Pt t θ) t
  --> da : ∀ (t θ : ℝ), HasDerivAt (fun θ => ψ (pt t θ)) (Pa t θ) θ;  ct : Continuous ↿Pt
  --> ca : Continuous ↿Pa;  cH : Continuous ↿H
  --> hH : ∀ (t θ : ℝ), H t θ = Pt t θ ^ 2 + Pa t θ ^ 2 + W E t θ * ψ (pt t θ) ^ 2
  --> hi : Integrable (fun t => ∫ (θ : ℝ) in -π..π, H t θ) volume
  --> hQ : Q E ψ = ∫ (t : ℝ), ∫ (θ : ℝ) in -π..π, H t θ
  obtain ⟨C, hC⟩ := hψ.continuous.bounded_above_of_compact_support hs
  --> C : ℝ;  hC : ∀ (x : Space), ‖ψ x‖ ≤ C
  have cψ : Continuous fun p : ℝ × ℝ => ψ (pt p.1 p.2) := hψ.continuous.comp (by unfold pt; /-> ⊢ Continuous fun p => (rexp p.1 * cos p.2) • ax 0 + (rexp p.1 * sin p.2) • ax 1 -/ fun_prop)
  have inner : ∀ e > 0, 2 * π * -(e * C ^ 2) ≤ ∫ t in Iic T, ∫ θ in -π..π, H t θ := by
    intro e he
    --> e : ℝ;  he : e > 0
    refine ge_of_tendsto (intervalIntegral_tendsto_integral_Iic T hi.integrableOn tendsto_id) ?_
    --> ⊢ ∀ᶠ (c : ℝ) in atBot, 2 * π * -(e * C ^ 2) ≤ ∫ (x : ℝ) in id c..T, ∫ (θ : ℝ) in -π..π, H x θ
    filter_upwards [origin e he, eventually_le_atBot T] with a ha haT
    --> a : ℝ;  ha : ∀ (θ : ℝ), ft a θ ≤ e * f a θ;  haT : a ≤ T
    --> ⊢ 2 * π * -(e * C ^ 2) ≤ ∫ (x : ℝ) in id a..T, ∫ (θ : ℝ) in -π..π, H x θ
    have cont : ∀ g g2 P : ℝ → ℝ → ℝ, Continuous ↿g → Continuous ↿g2 → Continuous ↿P → ContinuousOn
        (uncurry fun t θ => (g2 t θ / f t θ - (g t θ / f t θ) ^ 2) * ψ (pt t θ) ^ 2
          + g t θ / f t θ * (2 * ψ (pt t θ) * P t θ)) (Icc a T ×ˢ univ) := by
      intro g g2 P c1 c2 c3
      --> g g2 P : ℝ → ℝ → ℝ;  c1 : Continuous ↿g;  c2 : Continuous ↿g2;  c3 : Continuous ↿P
      have ne : ∀ p ∈ Icc a T ×ˢ (univ : Set ℝ), (↿f) p ≠ 0 := fun p hp => (pos _ hp.1.2 _).ne'
      have q := c1.continuousOn.div h.c.continuousOn ne
      --> q : ContinuousOn (↿g / ↿f) (Icc a T ×ˢ univ)
      exact (((c2.continuousOn.div h.c.continuousOn ne).sub (q.pow 2)).mul (cψ.pow 2).continuousOn).add
        (q.mul ((continuous_const.mul cψ).mul c3).continuousOn)
    refine annulus haT (fun t θ => ft t θ / f t θ * ψ (pt t θ) ^ 2) (fun t θ => fa t θ / f t θ * ψ (pt t θ) ^ 2)
      _ _ H (fun t ht θ => ?_) (fun t ht θ => ?_) (cont ft ftt Pt h.ct h.ctt ct) (cont fa faa Pa h.ca h.caa ca) cH
      (fun t => by simp only [pt_pi, per_pi (h.per t), per_pi (h.pera t)]) (fun t ht θ => ?_) fun θ => ?_
    --> t : ℝ;  ht : t ∈ Icc a T;  θ : ℝ
    --> ⊢ HasDerivAt (fun t => ft t θ / f t θ * ψ (pt t θ) ^ 2) ((ftt t θ / f t θ - (ft t θ / f t θ) ^ 2) * ψ (pt t θ) ^ 2 + ft t θ / f t θ * (2 * ψ (pt t θ) * Pt t θ)) t
    · have := (pos t ht.2 θ).ne'
      --> this : f t θ ≠ 0
      exact (((h.dtt t θ).fun_div (h.dt t θ) this).fun_mul ((dt t θ).fun_pow 2)).congr_deriv (by norm_num; left; /-> ⊢ (ftt t θ * f t θ - ft t θ * ft t θ) / f t θ ^ 2 = ftt t θ / f t θ - (ft t θ / f t θ) ^ 2 -/ field_simp)
    --> t : ℝ;  ht : t ∈ Icc a T;  θ : ℝ
    --> ⊢ HasDerivAt (fun θ => fa t θ / f t θ * ψ (pt t θ) ^ 2) ((faa t θ / f t θ - (fa t θ / f t θ) ^ 2) * ψ (pt t θ) ^ 2 + fa t θ / f t θ * (2 * ψ (pt t θ) * Pa t θ)) θ
    · have := (pos t ht.2 θ).ne'
      --> this : f t θ ≠ 0
      exact (((h.daa t θ).fun_div (h.da t θ) this).fun_mul ((da t θ).fun_pow 2)).congr_deriv (by norm_num; left; /-> ⊢ (faa t θ * f t θ - fa t θ * fa t θ) / f t θ ^ 2 = faa t θ / f t θ - (fa t θ / f t θ) ^ 2 -/ field_simp)
    --> t : ℝ;  ht : t ∈ Icc a T;  θ : ℝ
    --> ⊢ (ftt t θ / f t θ - (ft t θ / f t θ) ^ 2) * ψ (pt t θ) ^ 2 + ft t θ / f t θ * (2 * ψ (pt t θ) * Pt t θ) + ((faa t θ / f t θ - (fa t θ / f t θ) ^ 2) * ψ (pt t θ) ^ 2 + fa t θ / f t θ * (2 * ψ (pt t θ) * Pa t θ)) ≤ H t θ
    · have := mul_le_mul_of_nonneg_right ((div_le_iff₀ (pos t ht.2 θ)).2 (loc t ht.2 θ)) (sq_nonneg (ψ (pt t θ)))
      --> this : (ftt t θ + faa t θ) / f t θ * ψ (pt t θ) ^ 2 ≤ W E t θ * ψ (pt t θ) ^ 2
      rw [add_div] at this
      --> this : (ftt t θ / f t θ + faa t θ / f t θ) * ψ (pt t θ) ^ 2 ≤ W E t θ * ψ (pt t θ) ^ 2
      rw [hH]
      --> ⊢ … ≤ Pt t θ ^ 2 + Pa t θ ^ 2 + W E t θ * ψ (pt t θ) ^ 2
      linarith [sq_nonneg (Pt t θ - ft t θ / f t θ * ψ (pt t θ)), sq_nonneg (Pa t θ - fa t θ / f t θ * ψ (pt t θ))]
    --> θ : ℝ  ⊢ -(e * C ^ 2) ≤ ft T θ / f T θ * ψ (pt T θ) ^ 2 - ft a θ / f a θ * ψ (pt a θ) ^ 2
    · have h1 := mul_nonneg (div_nonneg (rim θ) (pos T le_rfl θ).le) (sq_nonneg (ψ (pt T θ)))
      --> h1 : 0 ≤ ft T θ / f T θ * ψ (pt T θ) ^ 2
      have h2 : ft a θ / f a θ * ψ (pt a θ) ^ 2 ≤ e * C ^ 2 :=
        mul_le_mul ((div_le_iff₀ (pos a haT θ)).2 (ha θ)) (sq_le_sq.2 ((hC _).trans (le_abs_self C))) (sq_nonneg _) he.le
      linarith
  have h1 : 0 ≤ ∫ t in Iic T, ∫ θ in -π..π, H t θ := by
    have : Tendsto (fun e : ℝ => 2 * π * -(e * C ^ 2)) (𝓝 0) (𝓝 0) := Continuous.tendsto' (by fun_prop) _ _ (by simp)
    exact le_of_tendsto (this.mono_left (nhdsWithin_le_nhds (s := Ioi 0))) (eventually_nhdsWithin_of_forall inner)
  have h2 : 0 ≤ ∫ t in Ioi T, ∫ θ in -π..π, H t θ :=
    setIntegral_nonneg measurableSet_Ioi fun t ht => intervalIntegral.integral_nonneg (by linarith [pi_pos])
      fun θ _ => by have := out t (le_of_lt ht) θ; rw [hH]; /-> t : ℝ;  ht : t ∈ Ioi T;  θ : ℝ;  x✝ : θ ∈ Icc (-π) π;  this : 0 ≤ W E t θ  ⊢ 0 ≤ Pt t θ ^ 2 + Pa t θ ^ 2 + W E t θ * ψ (pt t θ) ^ 2 -/ positivity
  rw [← intervalIntegral.integral_Iic_add_Ioi (b := T) hi.integrableOn hi.integrableOn, Q] at hQ
  --> hQ : (∫ (x : Space), gradSq ψ x + potential x * ψ x ^ 2) - E * ∫ (x : Space), ψ x ^ 2 = ∫ (x : ℝ) in Iic T, ∫ (θ : ℝ) in -π..π, H x θ ∂volume + ∫ (x : ℝ) in Ioi T, ∫ (θ : ℝ) in -π..π, H x θ ∂volume
  linarith

lemma second_nonneg {g g1 : ℝ → ℝ} {x c : ℝ} (h : IsLocalMin g x) (d1 : ∀ y, HasDerivAt g (g1 y) y)
    (d2 : HasDerivAt g1 c x) : 0 ≤ c := by
  by_contra! hc
  have e : deriv (deriv g) x = c := by rw [show deriv g = g1 from funext fun y => (d1 y).deriv, d2.deriv]
  have hm := isLocalMax_of_deriv_deriv_neg (e ▸ hc) h.deriv_eq_zero (d1 x).continuousAt
  have : g =ᶠ[𝓝 x] fun _ => g x := by filter_upwards [h, hm] with y a b using le_antisymm b a
  rw [this.deriv.deriv_eq] at e
  simp at e; linarith

lemma maximum_principle (h : Trial f ft ftt fa faa) {T : ℝ} (origin : ∀ᶠ t in atBot, ∀ θ, 0 < f t θ)
    (rim : ∀ θ, 0 < ft T θ) (loc : ∀ t ≤ T, ∀ θ, f t θ ≤ 0 → ftt t θ + faa t θ < 0) :
    ∀ t ≤ T, ∀ θ, 0 < f t θ := by
  intro t ht θ
  --> t : ℝ;  ht : t ≤ T;  θ : ℝ
  by_contra! neg
  --> neg : f t θ ≤ 0  ⊢ False
  obtain ⟨a, ha, hat⟩ := (origin.and (eventually_le_atBot t)).exists
  --> a : ℝ;  ha : ∀ (θ : ℝ), 0 < f a θ;  hat : a ≤ t
  obtain ⟨⟨s, α⟩, ⟨hs, -⟩, hm⟩ := ((isCompact_Icc (a := a) (b := T)).prod (isCompact_Icc (a := 0) (b := 2 * π))).exists_isMinOn
    ⟨(t, 0), ⟨hat, ht⟩, le_rfl, two_pi_pos.le⟩ h.c.continuousOn
  --> s α : ℝ;  hm : IsMinOn (↿f) (Icc a T ×ˢ Icc 0 (2 * π)) (s, α);  hs : (s, α).1 ∈ Icc a T
  have low : ∀ t ∈ Icc a T, ∀ θ, f s α ≤ f t θ := fun t ht θ => by
    --> ht✝ : t✝ ≤ T;  neg : f t✝ θ✝ ≤ 0;  hat : a ≤ t✝;  ht : t ∈ Icc a T  ⊢ f s α ≤ f t θ
    obtain ⟨y, hy, e⟩ := (h.per t).exists_mem_Ico₀ two_pi_pos θ
    --> y : ℝ;  hy : y ∈ Ico 0 (2 * π);  e : f t θ = f t y
    rw [e]; /-> ⊢ f s α ≤ f t y -/ exact hm (a := (t, y)) ⟨ht, Ico_subset_Icc_self hy⟩
  have neg := (low t ⟨hat, ht⟩ θ).trans neg
  --> neg : f s α ≤ 0
  have has : a < s := hs.1.lt_of_ne fun e => by have := ha α; rw [e] at this; /-> e : a = (s, α).1;  this : 0 < f (s, α).1 α -/ exact this.not_ge neg
  rcases (show s ≤ T from hs.2).eq_or_lt with rfl | hsT
  --> rim : ∀ (θ : ℝ), 0 < ft s θ;  loc : ∀ t ≤ s, ∀ (θ : ℝ), f t θ ≤ 0 → ftt t θ + faa t θ < 0;  ht : t ≤ s
  --> hm : IsMinOn (↿f) (Icc a s ×ˢ Icc 0 (2 * π)) (s, α);  hs : (s, α).1 ∈ Icc a s
  --> low : ∀ t ∈ Icc a s, ∀ (θ : ℝ), f s α ≤ f t θ
  · refine (rim α).not_ge (le_of_tendsto (hasDerivAt_iff_tendsto_slope_left_right.1 (h.dt s α)).1 ?_)
    --> ⊢ ∀ᶠ (c : ℝ) in 𝓝[<] s, slope (fun t => f t α) s c ≤ 0
    filter_upwards [Ioo_mem_nhdsLT has] with y hy
    --> y : ℝ;  hy : y ∈ Ioo a s  ⊢ slope (fun t => f t α) s y ≤ 0
    rw [slope_def_field]
    --> ⊢ (f y α - f s α) / (y - s) ≤ 0
    exact div_nonpos_of_nonneg_of_nonpos (sub_nonneg.2 (low y (Ioo_subset_Icc_self hy) α)) (by linarith [hy.2])
  --> hsT : s < T
  · have h1 := second_nonneg (g := fun t => f t α) (mem_of_superset (Icc_mem_nhds has hsT) fun y hy => low y hy α)
      (fun y => h.dt y α) (h.dtt s α)
    --> h1 : 0 ≤ ftt s α
    have h2 := second_nonneg (g := f s) (Eventually.of_forall (low s hs)) (h.da s) (h.daa s α)
    --> h2 : 0 ≤ faa s α
    linarith [loc s hs.2 α neg]

lemma deriv_cut {g g1 : ℝ → ℝ} {a : ℝ} (d : ∀ t, HasDerivAt g (g1 t) t) (h0 : g a = 0) (h1 : g1 a = 0) (t : ℝ) :
    HasDerivAt (fun t => if t ≤ a then 0 else g t) (if t ≤ a then 0 else g1 t) t := by
  rcases lt_trichotomy t a with h | rfl | h
  --> h : t < a
  · rw [if_pos h.le]
    --> ⊢ HasDerivAt (fun t => if t ≤ a then 0 else g t) 0 t
    exact (hasDerivAt_const t (0 : ℝ)).congr_of_eventuallyEq ((eventually_lt_nhds h).mono fun y hy => if_pos hy.le)
  --> h0 : g t = 0;  h1 : g1 t = 0
  --> ⊢ HasDerivAt (fun t_1 => if t_1 ≤ t then 0 else g t_1) (if t ≤ t then 0 else g1 t) t
  · rw [if_pos le_rfl, ← hasDerivWithinAt_univ, ← Iic_union_Ioi (a := t)]
    --> ⊢ HasDerivWithinAt (fun t_1 => if t_1 ≤ t then 0 else g t_1) 0 (Iic t ∪ Ioi t) t
    refine HasDerivWithinAt.union ?_ ?_
    --> ⊢ HasDerivWithinAt (fun t_1 => if t_1 ≤ t then 0 else g t_1) 0 (Iic t) t
    · exact (hasDerivWithinAt_const t _ (0 : ℝ)).congr (fun y hy => if_pos hy) (if_pos le_rfl)
    --> ⊢ HasDerivWithinAt (fun t_1 => if t_1 ≤ t then 0 else g t_1) 0 (Ioi t) t
    · exact ((d t).congr_deriv h1).hasDerivWithinAt.congr (fun y hy => if_neg (not_le.2 hy)) (by simp [h0])
  --> h : a < t
  · rw [if_neg h.not_ge]
    --> ⊢ HasDerivAt (fun t => if t ≤ a then 0 else g t) (g1 t) t
    exact (d t).congr_of_eventuallyEq ((eventually_gt_nhds h).mono fun y hy => if_neg hy.not_ge)

/-- A differentiable version of the positive part. -/
lemma ramp {e : ℝ} (he : 0 < e) : ∃ F F1 : ℝ → ℝ, (∀ s, HasDerivAt F (F1 s) s) ∧ Continuous F1 ∧
    (∀ s, F1 s ^ 2 ≤ F1 s) ∧ (∀ s ≤ 0, F s = 0) ∧ ∀ s, 0 < s → 0 < F s ∧ |F s - s| ≤ e := by
  refine ⟨fun s => if s ≤ 0 then 0 else s + e * (exp (-s / e) - 1), fun s => if s ≤ 0 then 0 else 1 - exp (-s / e),
    deriv_cut (fun s => ?_) (by simp) (by simp),
    Continuous.if_le continuous_const (by fun_prop) continuous_id continuous_const (by simp),
    fun s => ?_, fun s hs => if_pos hs, fun s hs => ?_⟩
  --> s : ℝ  ⊢ HasDerivAt (fun s => s + e * (rexp (-s / e) - 1)) (1 - rexp (-s / e)) s
  · exact ((hasDerivAt_id' s).fun_add ((((hasDerivAt_neg' s).div_const e).exp.sub_const 1).const_mul e)).congr_deriv
      (by field_simp; /-> ⊢ 1 + -rexp (-(s / e)) = 1 - rexp (-(s / e)) -/ ring)
  --> s : ℝ
  --> ⊢ (fun s => if s ≤ 0 then 0 else 1 - rexp (-s / e)) s ^ 2 ≤ (fun s => if s ≤ 0 then 0 else 1 - rexp (-s / e)) s
  · dsimp only; split_ifs with hs
    --> hs : s ≤ 0  ⊢ 0 ^ 2 ≤ 0
    · simp
    --> hs : ¬s ≤ 0  ⊢ (1 - rexp (-s / e)) ^ 2 ≤ 1 - rexp (-s / e)
    · have := exp_lt_one_iff.2 (div_neg_of_neg_of_pos (by linarith : -s < 0) he)
      --> this : rexp (-s / e) < 1
      nlinarith [exp_pos (-s / e)]
  --> s : ℝ;  hs : 0 < s
  --> ⊢ 0 < (fun s => if s ≤ 0 then 0 else s + e * (rexp (-s / e) - 1)) s ∧ |(fun s => if s ≤ 0 then 0 else s + e * (rexp (-s / e) - 1)) s - s| ≤ e
  · have h0 := div_neg_of_neg_of_pos (by linarith : -s < 0) he
    --> h0 : -s / e < 0
    have h1 := exp_lt_one_iff.2 h0
    --> h1 : rexp (-s / e) < 1
    have h2 := mul_lt_mul_of_pos_left (add_one_lt_exp h0.ne) he
    --> h2 : e * (-s / e + 1) < e * rexp (-s / e)
    rw [mul_add, mul_div_cancel₀ _ he.ne'] at h2
    --> h2 : -s + e * 1 < e * rexp (-s / e)
    simp only [if_neg hs.not_ge, abs_le]
    --> ⊢ 0 < s + e * (rexp (-s / e) - 1) ∧ -e ≤ s + e * (rexp (-s / e) - 1) - s ∧ s + e * (rexp (-s / e) - 1) - s ≤ e
    refine ⟨?_, ?_, ?_⟩ <;> nlinarith [exp_pos (-s / e)]

lemma exists_angle {x : Space} {t : ℝ} (h : ‖x‖ = exp t) : ∃ θ, x = pt t θ := by
  let z : ℂ := ⟨x 0, x 1⟩
  have : ‖z‖ = exp t := by
    rw [← h, EuclideanSpace.norm_eq, Complex.norm_eq_sqrt_sq_add_sq]; /-> ⊢ √(z.re ^ 2 + z.im ^ 2) = √(∑ i, ‖x.ofLp i‖ ^ 2) -/ simp [z]
  refine ⟨z.arg, ?_⟩
  --> ⊢ x = pt t z.arg
  ext k; /-> k : Fin 2  ⊢ x.ofLp k = (pt t z.arg).ofLp k -/ fin_cases k <;> simp [← this] <;> rfl

/-- **The reverse of Barta's inequality.** The local energy is below `E` wherever `f` is positive, and `f` is negative
on the rims of an annulus. Then the positive part of `f` has energy below `E`. -/
theorem reverse_barta (h : Trial f ft ftt fa faa) {E a T : ℝ} (ha : ∀ θ, f a θ < 0) (hT : ∀ θ, f T θ < 0)
    (pos : ∃ s ∈ Ioc a T, ∀ θ, 0 < f s θ)
    (loc : ∀ t ∈ Icc a T, ∀ θ, 0 ≤ f t θ → W E t θ * f t θ < ftt t θ + faa t θ) : ¬Claim E := by
  intro hE
  --> hE : Claim E  ⊢ False
  obtain ⟨s, hs, pos⟩ := pos
  --> s : ℝ;  hs : s ∈ Ioc a T;  pos : ∀ (θ : ℝ), 0 < f s θ
  have haT := hs.1.trans_le hs.2
  --> haT : a < T
  have hπ : -π < π := by linarith [pi_pos]
  obtain ⟨g, hg, hgf⟩ := h.plane
  --> g : Space → ℝ;  hg : ∀ (x : Space), x ≠ 0 → ContDiffAt ℝ 1 g x;  hgf : ∀ (t θ : ℝ), g (pt t θ) = f t θ
  have c := h.c; have ct := h.ct; have ctt := h.ctt; have ca := h.ca; have caa := h.caa
  --> c : Continuous ↿f;  ct : Continuous ↿ft;  ctt : Continuous ↿ftt;  ca : Continuous ↿fa
  --> caa : Continuous ↿faa
  have cW : Continuous ↿(W E) := by unfold W; /-> ⊢ Continuous ↿fun t θ => rexp t * (cos θ - attraction) - E * rexp t ^ 2 -/ fun_prop
  have K := (isCompact_Icc (a := a) (b := T)).prod (isCompact_Icc (a := -π) (b := π))
  --> K : IsCompact (Icc a T ×ˢ Icc (-π) π)
  obtain ⟨e, he, hle⟩ := (K.inter_right (isClosed_le (continuous_const (y := (0 : ℝ))) c)).exists_forall_le' (a := 0)
    (f := fun p => (ftt p.1 p.2 + faa p.1 p.2 - W E p.1 p.2 * f p.1 p.2) / (|W E p.1 p.2| + 1))
    (Continuous.div (by fun_prop) (by fun_prop) fun p => by positivity).continuousOn
    fun p hp => div_pos (sub_pos.2 (loc _ hp.1.1 _ hp.2)) (by positivity)
  --> e : ℝ;  he : 0 < e
  --> hle : ∀ b ∈ Icc a T ×ˢ Icc (-π) π ∩ {b | 0 ≤ ↿f b}, e ≤ (ftt b.1 b.2 + faa b.1 b.2 - W E b.1 b.2 * f b.1 b.2) / (|W E b.1 b.2| + 1)
  obtain ⟨F, F1, dF, cF1, hF1, hF0, hF⟩ := ramp he
  --> F F1 : ℝ → ℝ;  dF : ∀ (s : ℝ), HasDerivAt F (F1 s) s;  cF1 : Continuous F1
  --> hF1 : ∀ (s : ℝ), F1 s ^ 2 ≤ F1 s;  hF0 : ∀ s ≤ 0, F s = 0
  --> hF : ∀ (s : ℝ), 0 < s → 0 < F s ∧ |F s - s| ≤ e
  have sF : ContDiff ℝ 1 F := contDiff_one_iff_deriv.2 ⟨fun t => (dF t).differentiableAt, by
    --> ⊢ Continuous (deriv F)
    rwa [show deriv F = F1 from funext fun t => (dF t).deriv]⟩
  have cF := sF.continuous
  --> cF : Continuous F
  let ψ : Space → ℝ := fun x => if ‖x‖ ∈ Icc (exp a) (exp T) then F (g x) else 0
  have hψ : ContDiff ℝ 1 ψ := by
    refine contDiff_iff_contDiffAt.2 fun x => ?_
    --> x : Space  ⊢ ContDiffAt ℝ 1 ψ x
    have cn := continuous_norm.tendsto x
    --> cn : Tendsto (fun a => ‖a‖) (𝓝 x) (𝓝 ‖x‖)
    by_cases hx : ‖x‖ ∈ Icc (exp a) (exp T)
    --> hx : ‖x‖ ∈ Icc (rexp a) (rexp T)
    · have gx := hg x (norm_pos_iff.1 ((exp_pos a).trans_le hx.1))
      --> gx : ContDiffAt ℝ 1 g x
      by_cases neg : g x < 0
      --> neg : g x < 0
      · refine (contDiffAt_const (c := 0)).congr_of_eventuallyEq ?_
        --> ⊢ ψ =ᶠ[𝓝 x] fun x => 0
        filter_upwards [gx.continuousAt.eventually (eventually_lt_nhds neg)] with y hy
        --> y : Space;  hy : g y < 0  ⊢ ψ y = 0
        simp [ψ, hF0 _ hy.le]
      --> neg : ¬g x < 0
      · have h1 : exp a < ‖x‖ := hx.1.lt_of_ne' fun e => by
          --> he : 0 < e✝;  hle : ∀ b ∈ …, e✝ ≤ …;  hF : ∀ (s : ℝ), 0 < s → 0 < F s ∧ |F s - s| ≤ e✝
          --> e : ‖x‖ = rexp a  ⊢ False
          obtain ⟨θ, rfl⟩ := exists_angle e; /-> θ : ℝ;  cn : Tendsto (fun a => ‖a‖) (𝓝 (pt a θ)) (𝓝 ‖pt a θ‖);  hx : ‖pt a θ‖ ∈ Icc (rexp a) (rexp T);  gx : ContDiffAt ℝ 1 g (pt a θ);  neg : ¬g (pt a θ) < 0;  e : ‖pt a θ‖ = rexp a -/ exact neg (hgf _ _ ▸ ha θ)
        have h2 : ‖x‖ < exp T := hx.2.lt_of_ne fun e => by
          --> he : 0 < e✝;  hle : ∀ b ∈ …, e✝ ≤ …;  hF : ∀ (s : ℝ), 0 < s → 0 < F s ∧ |F s - s| ≤ e✝
          --> e : ‖x‖ = rexp T  ⊢ False
          obtain ⟨θ, rfl⟩ := exists_angle e; /-> θ : ℝ;  cn : Tendsto (fun a => ‖a‖) (𝓝 (pt T θ)) (𝓝 ‖pt T θ‖);  hx : ‖pt T θ‖ ∈ Icc (rexp a) (rexp T);  gx : ContDiffAt ℝ 1 g (pt T θ);  neg : ¬g (pt T θ) < 0;  h1 : rexp a < ‖pt T θ‖;  e : ‖pt T θ‖ = rexp T -/ exact neg (hgf _ _ ▸ hT θ)
        refine (sF.contDiffAt.comp x gx).congr_of_eventuallyEq ?_
        --> ⊢ ψ =ᶠ[𝓝 x] F ∘ g
        filter_upwards [cn (Icc_mem_nhds h1 h2)] with y hy using if_pos hy
    --> hx : ‖x‖ ∉ Icc (rexp a) (rexp T)
    · refine (contDiffAt_const (c := 0)).congr_of_eventuallyEq ?_
      --> ⊢ ψ =ᶠ[𝓝 x] fun x => 0
      filter_upwards [cn (isClosed_Icc.compl_mem_nhds hx)] with y hy using if_neg hy
  have sψ : HasCompactSupport ψ := .intro (isCompact_closedBall 0 (exp T)) fun x hx =>
    if_neg fun k => hx (mem_closedBall_zero_iff.2 k.2)
  have eψ : ∀ t θ, ψ (pt t θ) = if t ∈ Icc a T then F (f t θ) else 0 := fun t θ => by simp [ψ, hgf]
  obtain ⟨Pt, Pa, H, dt, da, -, -, -, hH, -, hQ⟩ := polar_form hψ sψ E
  --> Pt Pa H : ℝ → ℝ → ℝ;  dt : ∀ (t θ : ℝ), HasDerivAt (fun t => ψ (pt t θ)) (Pt t θ) t
  --> da : ∀ (t θ : ℝ), HasDerivAt (fun θ => ψ (pt t θ)) (Pa t θ) θ
  --> hH : ∀ (t θ : ℝ), H t θ = Pt t θ ^ 2 + Pa t θ ^ 2 + W E t θ * ψ (pt t θ) ^ 2
  --> hQ : Q E ψ = ∫ (t : ℝ), ∫ (θ : ℝ) in -π..π, H t θ
  simp only [eψ] at dt da hH
  --> dt : ∀ (t θ : ℝ), HasDerivAt (fun t => if t ∈ Icc a T then F (f t θ) else 0) (Pt t θ) t
  --> da : ∀ (t θ : ℝ), HasDerivAt (fun θ => if t ∈ Icc a T then F (f t θ) else 0) (Pa t θ) θ
  --> hH : ∀ (t θ : ℝ), H t θ = Pt t θ ^ 2 + Pa t θ ^ 2 + W E t θ * (if t ∈ Icc a T then F (f t θ) else 0) ^ 2
  let H1 := fun t θ => (F1 (f t θ) * ft t θ) ^ 2 + (F1 (f t θ) * fa t θ) ^ 2 + W E t θ * F (f t θ) ^ 2
  let Ft := fun t θ => F1 (f t θ) * ft t θ * ft t θ + F (f t θ) * ftt t θ
  let Ga := fun t θ => F1 (f t θ) * fa t θ * fa t θ + F (f t θ) * faa t θ
  have cH1 : Continuous ↿H1 := by simp only [H1]; /-> ⊢ Continuous ↿fun t θ => (F1 (f t θ) * ft t θ) ^ 2 + (F1 (f t θ) * fa t θ) ^ 2 + W E t θ * F (f t θ) ^ 2 -/ fun_prop
  have cFt : Continuous ↿Ft := by simp only [Ft]; /-> ⊢ Continuous ↿fun t θ => F1 (f t θ) * ft t θ * ft t θ + F (f t θ) * ftt t θ -/ fun_prop
  have cGa : Continuous ↿Ga := by simp only [Ga]; /-> ⊢ Continuous ↿fun t θ => F1 (f t θ) * fa t θ * fa t θ + F (f t θ) * faa t θ -/ fun_prop
  have e1 : Q E ψ = ∫ t in a..T, ∫ θ in -π..π, H1 t θ := by
    rw [hQ, ← setIntegral_eq_integral_of_forall_compl_eq_zero (s := Icc a T), intervalIntegral.integral_of_le haT.le,
      integral_Icc_eq_integral_Ioo, integral_Ioc_eq_integral_Ioo]
    --> ⊢ ∫ (t : ℝ) in Ioo a T, ∫ (θ : ℝ) in -π..π, H t θ = ∫ (t : ℝ) in Ioo a T, ∫ (θ : ℝ) in -π..π, H1 t θ ∂volume
    · refine setIntegral_congr_fun measurableSet_Ioo fun t ht => intervalIntegral.integral_congr fun θ _ => ?_
      --> t : ℝ;  ht : t ∈ Ioo a T;  θ : ℝ;  x✝ : θ ∈ uIcc (-π) π  ⊢ H t θ = H1 t θ
      have m := Ioo_subset_Icc_self ht
      --> m : t ∈ Icc a T
      have h1 := (dt t θ).unique (((dF _).comp t (h.dt t θ)).congr_of_eventuallyEq (by
        --> ⊢ (fun t => if t ∈ Icc a T then F (f t θ) else 0) =ᶠ[𝓝 t] F ∘ fun t => f t θ
        filter_upwards [Icc_mem_nhds ht.1 ht.2] with y hy using if_pos hy))
      --> h1 : Pt t θ = F1 (f t θ) * ft t θ
      have h2 := (da t θ).unique (((dF _).comp θ (h.da t θ)).congr_of_eventuallyEq (.of_forall fun y => if_pos m))
      --> h2 : Pa t θ = F1 (f t θ) * fa t θ
      rw [hH, h1, h2, if_pos m]
    --> ⊢ ∀ x ∉ Icc a T, ∫ (θ : ℝ) in -π..π, H x θ = 0
    · intro t ht
      --> t : ℝ;  ht : t ∉ Icc a T  ⊢ ∫ (θ : ℝ) in -π..π, H t θ = 0
      have : ∀ θ, H t θ = 0 := fun θ => by
        --> θ : ℝ
        have h1 := (dt t θ).unique ((hasDerivAt_const t (0 : ℝ)).congr_of_eventuallyEq (by
          --> ⊢ (fun t => if t ∈ Icc a T then F (f t θ) else 0) =ᶠ[𝓝 t] fun x => 0
          filter_upwards [isClosed_Icc.compl_mem_nhds ht] with y hy using if_neg hy))
        --> h1 : Pt t θ = 0
        have h2 := (da t θ).unique ((hasDerivAt_const θ (0 : ℝ)).congr_of_eventuallyEq (.of_forall fun y => if_neg ht))
        --> h2 : Pa t θ = 0
        rw [hH, h1, h2, if_neg ht]; /-> ⊢ 0 ^ 2 + 0 ^ 2 + W E t θ * 0 ^ 2 = 0 -/ simp
      simp [this]
  have e2 := annulus (c := 0) haT.le (fun t θ => -(F (f t θ) * ft t θ)) (fun t θ => -(F (f t θ) * fa t θ))
    (fun t θ => -Ft t θ) (fun t θ => -Ga t θ) (fun t θ => -(Ft t θ + Ga t θ))
    (fun t _ θ => (((dF _).comp t (h.dt t θ)).mul (h.dtt t θ)).neg)
    (fun t _ θ => (((dF _).comp θ (h.da t θ)).mul (h.daa t θ)).neg) cFt.neg.continuousOn cGa.neg.continuousOn
    (cFt.add cGa).neg (fun t => by simp only [per_pi (h.per t), per_pi (h.pera t)]) (fun t _ θ => (neg_add _ _).ge)
    fun θ => by simp [hF0 _ (ha θ).le, hF0 _ (hT θ).le]
  --> e2 : 2 * π * 0 ≤ ∫ (t : ℝ) in a..T, ∫ (θ : ℝ) in -π..π, -(Ft t θ + Ga t θ)
  simp only [intervalIntegral.integral_neg] at e2
  --> e2 : 2 * π * 0 ≤ -∫ (x : ℝ) in a..T, ∫ (x_1 : ℝ) in -π..π, Ft x x_1 + Ga x x_1
  have grad : ∀ t θ, H1 t θ ≤ Ft t θ + Ga t θ + F (f t θ) * (W E t θ * F (f t θ) - ftt t θ - faa t θ) := fun t θ => by
    --> t θ : ℝ  ⊢ H1 t θ ≤ Ft t θ + Ga t θ + F (f t θ) * (W E t θ * F (f t θ) - ftt t θ - faa t θ)
    have := mul_le_mul_of_nonneg_right (hF1 (f t θ)) (add_nonneg (sq_nonneg (ft t θ)) (sq_nonneg (fa t θ)))
    --> this : F1 (f t θ) ^ 2 * (ft t θ ^ 2 + fa t θ ^ 2) ≤ F1 (f t θ) * (ft t θ ^ 2 + fa t θ ^ 2)
    simp only [H1, Ft, Ga]; /-> ⊢ (F1 (f t θ) * ft t θ) ^ 2 + (F1 (f t θ) * fa t θ) ^ 2 + W E t θ * F (f t θ) ^ 2 ≤ F1 (f t θ) * ft t θ * ft t θ + F (f t θ) * ftt t θ + (F1 (f t θ) * fa t θ * fa t θ + F (f t θ) * faa t θ) + … -/ linarith
  have lt : ∀ t ∈ Icc a T, ∀ θ ∈ Icc (-π) π, 0 < f t θ → H1 t θ < Ft t θ + Ga t θ := by
    intro t ht θ hθ hf
    --> t : ℝ;  ht : t ∈ Icc a T;  θ : ℝ;  hθ : θ ∈ Icc (-π) π;  hf : 0 < f t θ
    have h1 := (le_div_iff₀ (by positivity)).1 (hle (t, θ) ⟨⟨ht, hθ⟩, hf.le⟩)
    --> h1 : e * (|W E (t, θ).1 (t, θ).2| + 1) ≤ ftt (t, θ).1 (t, θ).2 + faa (t, θ).1 (t, θ).2 - W E (t, θ).1 (t, θ).2 * f (t, θ).1 (t, θ).2
    have h2 : W E t θ * (F (f t θ) - f t θ) ≤ |W E t θ| * e :=
      (le_abs_self _).trans (by rw [abs_mul]; gcongr; /-> ⊢ |F (f t θ) - f t θ| ≤ e -/ exact (hF _ hf).2)
    have := mul_neg_of_pos_of_neg (hF _ hf).1 (show W E t θ * F (f t θ) - ftt t θ - faa t θ < 0 by
      dsimp only at h1; /-> h1 : e * (|W E t θ| + 1) ≤ ftt t θ + faa t θ - W E t θ * f t θ -/ linarith)
    --> this : F (f t θ) * (W E t θ * F (f t θ) - ftt t θ - faa t θ) < 0
    linarith [grad t θ]
  have le : ∀ t ∈ Icc a T, ∀ θ ∈ Icc (-π) π, H1 t θ ≤ Ft t θ + Ga t θ := by
    intro t ht θ hθ
    --> t : ℝ;  ht : t ∈ Icc a T;  θ : ℝ;  hθ : θ ∈ Icc (-π) π
    rcases le_or_gt (f t θ) 0 with hf | hf
    --> hf : f t θ ≤ 0
    · simpa [hF0 _ hf] using grad t θ
    --> hf : 0 < f t θ
    · exact (lt t ht θ hθ hf).le
  clear_value H1 Ft Ga
  have hs := Ioc_subset_Icc_self hs
  --> hs : s ∈ Icc a T
  have e3 : ∫ t in a..T, ∫ θ in -π..π, H1 t θ < ∫ t in a..T, ∫ θ in -π..π, (Ft t θ + Ga t θ) :=
    intervalIntegral.integral_lt_integral_of_continuousOn_of_le_of_exists_lt haT
      (Continuous.continuousOn (by fun_prop)) (Continuous.continuousOn (by fun_prop))
      (fun t ht => intervalIntegral.integral_mono_on hπ.le (Continuous.intervalIntegrable (by fun_prop) _ _)
        (Continuous.intervalIntegrable (by fun_prop) _ _) (le t (Ioc_subset_Icc_self ht)))
      ⟨s, hs, intervalIntegral.integral_lt_integral_of_continuousOn_of_le_of_exists_lt hπ
        (Continuous.continuousOn (by fun_prop)) (Continuous.continuousOn (by fun_prop))
        (fun θ hθ => le s hs θ (Ioc_subset_Icc_self hθ)) ⟨π, ⟨hπ.le, le_rfl⟩, lt s hs π ⟨hπ.le, le_rfl⟩ (pos π)⟩⟩
  linarith [Q_nonneg hE hψ sψ]

end Barta
end

/-! ## A nearly exact solution, corrected by a multiple of χ, gives both bounds -/

noncomputable section
namespace Barta
open MeasureTheory Real Set Filter Topology Function

lemma claim_mono {a b : ℝ} (h : Claim b) (hab : a ≤ b) : Claim a := fun ψ h1 h2 =>
  (mul_le_mul_of_nonneg_right hab (integral_nonneg fun _ => sq_nonneg _)).trans (h ψ h1 h2)

lemma W_near (E t θ : ℝ) : |W E t θ + E * exp t ^ 2| ≤ (1 + |attraction|) * exp t := by
  rw [W, sub_add_cancel, abs_mul, abs_exp, mul_comm]
  --> ⊢ |cos θ - attraction| * rexp t ≤ (1 + |attraction|) * rexp t
  gcongr
  --> ⊢ |cos θ - attraction| ≤ 1 + |attraction|
  exact (abs_sub _ _).trans (by linarith [abs_cos_le_one θ])

lemma W_abs (E t θ : ℝ) : |W E t θ| ≤ (1 + |attraction|) * exp t + |E| * exp t ^ 2 := by
  have := abs_sub (W E t θ + E * exp t ^ 2) (E * exp t ^ 2)
  --> this : |W E t θ + E * rexp t ^ 2 - E * rexp t ^ 2| ≤ |W E t θ + E * rexp t ^ 2| + |E * rexp t ^ 2|
  rw [add_sub_cancel_right, abs_mul, abs_sq] at this
  --> this : |W E t θ| ≤ |W E t θ + E * rexp t ^ 2| + |E| * rexp t ^ 2
  linarith [W_near E t θ]

/-- The conditions on the constants in χ = r² − A r^σ + η r² exp(β r). -/
def Constants (κ ε σ A β η far c T : ℝ) : Prop :=
  0 < σ ∧ σ ≤ 1 / 2 ∧ 0 < A ∧ 0 < β ∧ β ≤ κ ∧ 0 < η ∧ 0 < far ∧ 0 < c ∧ 0 < ε ∧
  A * exp (σ * T) * ((1 + |attraction|) ^ 2 / (2 * σ ^ 2) + κ ^ 2) ≤ 1 ∧
  7 ≤ far * ((κ ^ 2 - β ^ 2) * far - (1 + |attraction|) - 5 * β) ∧
  η * exp (β * far) * (5 + (5 * β + (1 + |attraction|)) * far) ≤ 1 ∧
  4 * ε * (A * exp (σ * T) + 2 * far ^ 2) ≤ c ∧ far ≤ exp T ∧ A * exp (σ * T) ≤ exp T ^ 2

variable {κ ε σ A β η far c T : ℝ}

lemma W_far (H : Constants κ ε σ A β η far c T) {t : ℝ} (ht : far ≤ exp t) (θ : ℝ) :
    7 + (5 * β * exp t + β ^ 2 * exp t ^ 2) ≤ W (-κ ^ 2) t θ ∧ 7 ≤ W (-κ ^ 2) t θ := by
  obtain ⟨-, -, -, hβ, hβκ, -, hfar, -, -, -, h2, -⟩ := H
  --> hβ : 0 < β;  hβκ : β ≤ κ;  hfar : 0 < far
  --> h2 : 7 ≤ far * ((κ ^ 2 - β ^ 2) * far - (1 + |attraction|) - 5 * β)
  have h0 : 0 ≤ κ ^ 2 - β ^ 2 := by nlinarith
  have h1 : 0 ≤ (κ ^ 2 - β ^ 2) * far - (1 + |attraction|) - 5 * β :=
    nonneg_of_mul_nonneg_right (by linarith) hfar
  have : far * ((κ ^ 2 - β ^ 2) * far - (1 + |attraction|) - 5 * β) ≤
      exp t * ((κ ^ 2 - β ^ 2) * exp t - (1 + |attraction|) - 5 * β) := by gcongr
  have h3 : 0 ≤ 5 * β * exp t + β ^ 2 * exp t ^ 2 := by positivity
  constructor <;> linarith [(abs_le.1 (W_near (-κ ^ 2) t θ)).1]

lemma correction (H : Constants κ ε σ A β η far c T) : ∃ χ χ1 χ2 : ℝ → ℝ, Jet χ χ1 χ2 ∧
    (∀ t ≤ T, ∀ θ, A * σ ^ 2 / 2 * exp (σ * t) + η * exp t ^ 2 * exp (β * exp t)
      + exp t ^ 2 * (W (-κ ^ 2) t θ - 6) ≤ W (-κ ^ 2) t θ * χ t - χ2 t) ∧
    (∀ t ≤ T, ∀ θ, W (-κ ^ 2) t θ < 7 → |4 * ε * χ t| ≤ c) ∧
    η * exp T ^ 2 * exp (β * exp T) ≤ χ T ∧ η * exp T ^ 2 * exp (β * exp T) ≤ χ1 T ∧ Tendsto χ1 atBot (𝓝 0) := by
  have wf := @W_far _ _ _ _ _ _ _ _ _ H
  --> wf : ∀ {t : ℝ}, far ≤ rexp t → ∀ (θ : ℝ), 7 + (5 * β * rexp t + β ^ 2 * rexp t ^ 2) ≤ W (-κ ^ 2) t θ ∧ 7 ≤ W (-κ ^ 2) t θ
  obtain ⟨hσ, hσ', hA, hβ, hβκ, hη, hfar, hc, hε, h1, -, h3, h4, h5, h6⟩ := H
  --> hσ : 0 < σ;  hσ' : σ ≤ 1 / 2;  hA : 0 < A;  hβ : 0 < β;  hβκ : β ≤ κ;  hη : 0 < η;  hfar : 0 < far
  --> hc : 0 < c;  hε : 0 < ε;  h1 : A * rexp (σ * T) * ((1 + |attraction|) ^ 2 / (2 * σ ^ 2) + κ ^ 2) ≤ 1
  --> h3 : η * rexp (β * far) * (5 + (5 * β + (1 + |attraction|)) * far) ≤ 1
  --> h4 : 4 * ε * (A * rexp (σ * T) + 2 * far ^ 2) ≤ c;  h5 : far ≤ rexp T
  --> h6 : A * rexp (σ * T) ≤ rexp T ^ 2
  have wn := fun t θ => abs_le.1 (W_near (-κ ^ 2) t θ)
  --> wn : ∀ (t θ : ℝ), -((1 + |attraction|) * rexp t) ≤ W (-κ ^ 2) t θ + -κ ^ 2 * rexp t ^ 2 ∧ W (-κ ^ 2) t θ + -κ ^ 2 * rexp t ^ 2 ≤ (1 + |attraction|) * rexp t
  have hB : 0 < 1 + |attraction| := by positivity
  generalize 1 + |attraction| = B at *
  --> B : ℝ;  h1 : A * rexp (σ * T) * (B ^ 2 / (2 * σ ^ 2) + κ ^ 2) ≤ 1
  --> h3 : η * rexp (β * far) * (5 + (5 * β + B) * far) ≤ 1
  --> wn : ∀ (t θ : ℝ), -(B * rexp t) ≤ … ∧ … ≤ B * rexp t;  hB : 0 < B
  have d0 : ∀ t, HasDerivAt (fun t => exp t ^ 2) (2 * exp t ^ 2) t := fun t =>
    ((hasDerivAt_exp t).fun_pow 2).congr_deriv (by norm_num; /-> t : ℝ  ⊢ 2 * rexp t * rexp t = 2 * rexp t ^ 2 -/ ring)
  have d1 := fun t => ((hasDerivAt_id' t).const_mul σ).exp.const_mul A
  --> d1 : ∀ (t : ℝ), HasDerivAt (fun y => A * rexp (σ * y)) (A * (rexp (σ * t) * (σ * 1))) t
  have d2 := fun t => ((d0 t).const_mul η).fun_mul ((hasDerivAt_exp t).const_mul β).exp
  --> d2 : ∀ (t : ℝ), HasDerivAt (fun i => η * rexp i ^ 2 * rexp (β * rexp i)) (η * (2 * rexp t ^ 2) * rexp (β * rexp t) + η * rexp t ^ 2 * (rexp (β * rexp t) * (β * rexp t))) t
  refine ⟨fun t => exp t ^ 2 - A * exp (σ * t) + η * exp t ^ 2 * exp (β * exp t),
    fun t => 2 * exp t ^ 2 - A * exp (σ * t) * σ + η * exp t ^ 2 * exp (β * exp t) * (2 + β * exp t),
    fun t => 4 * exp t ^ 2 - A * exp (σ * t) * σ ^ 2 + η * exp t ^ 2 * exp (β * exp t) * (4 + 5 * β * exp t + β ^ 2 * exp t ^ 2),
    ⟨fun t => (((d0 t).fun_sub (d1 t)).fun_add (d2 t)).congr_deriv (by ring),
     fun t => ((((d0 t).const_mul 2).fun_sub ((d1 t).mul_const σ)).fun_add
       ((d2 t).fun_mul (((hasDerivAt_exp t).const_mul β).const_add 2))).congr_deriv (by ring), by fun_prop⟩,
    fun t ht θ => ?_, fun t ht θ hW => ?_, by dsimp only; linarith, ?_, ?_⟩
  --> t : ℝ;  ht : t ≤ T;  θ : ℝ
  --> ⊢ … ≤ W (-κ ^ 2) t θ * (fun t => rexp t ^ 2 - A * rexp (σ * t) + η * rexp t ^ 2 * rexp (β * rexp t)) t - (fun t => 4 * rexp t ^ 2 - A * rexp (σ * t) * σ ^ 2 + η * rexp t ^ 2 * rexp (β * rexp t) * (4 + 5 * β * rexp t + β ^ 2 * rexp t ^ 2)) t
  · have k1 : W (-κ ^ 2) t θ - σ ^ 2 / 2 ≤ (B ^ 2 / (2 * σ ^ 2) + κ ^ 2) * exp t ^ 2 := by
      have : B ^ 2 / (2 * σ ^ 2) * exp t ^ 2 - B * exp t + σ ^ 2 / 2 = (B * exp t / σ - σ) ^ 2 / 2 := by
        field_simp; /-> ⊢ B * rexp t * (B * rexp t - 2 * σ ^ 2) + σ ^ 4 = (B * rexp t - σ ^ 2) ^ 2 -/ ring
      linarith [(wn t θ).2, sq_nonneg (B * exp t / σ - σ)]
    have k2 : A * exp (σ * t) * (B ^ 2 / (2 * σ ^ 2) + κ ^ 2) ≤ 1 := le_trans (by gcongr) h1
    have k3 : η * exp (β * exp t) * (5 + 5 * β * exp t + β ^ 2 * exp t ^ 2 - W (-κ ^ 2) t θ) ≤ 1 := by
      rcases le_total far (exp t) with h | h
      --> h : far ≤ rexp t
      · exact (mul_nonpos_of_nonneg_of_nonpos (by positivity) (by linarith [(wf h θ).1])).trans zero_le_one
      --> h : rexp t ≤ far
      · have : β ^ 2 * exp t ^ 2 ≤ κ ^ 2 * exp t ^ 2 := by gcongr
        calc _ ≤ η * exp (β * exp t) * (5 + (5 * β + B) * exp t) :=
              mul_le_mul_of_nonneg_left (by linarith [(wn t θ).1]) (by positivity)
          _ ≤ _ := le_trans (by gcongr) h3
    have k1 := mul_le_mul_of_nonneg_left k1 (by positivity : 0 ≤ A * exp (σ * t))
    --> k1 : A * rexp (σ * t) * (W (-κ ^ 2) t θ - σ ^ 2 / 2) ≤ A * rexp (σ * t) * ((B ^ 2 / (2 * σ ^ 2) + κ ^ 2) * rexp t ^ 2)
    dsimp only
    --> ⊢ … ≤ W (-κ ^ 2) t θ * (rexp t ^ 2 - A * rexp (σ * t) + η * rexp t ^ 2 * rexp (β * rexp t)) - (… + …)
    linarith [mul_le_mul_of_nonneg_left k2 (sq_nonneg (exp t)), mul_le_mul_of_nonneg_left k3 (sq_nonneg (exp t))]
  --> t : ℝ;  ht : t ≤ T;  θ : ℝ;  hW : W (-κ ^ 2) t θ < 7
  --> ⊢ |4 * ε * (fun t => rexp t ^ 2 - A * rexp (σ * t) + η * rexp t ^ 2 * rexp (β * rexp t)) t| ≤ c
  · have h : exp t ≤ far := le_of_not_ge fun h => (wf h θ).2.not_gt hW
    have k1 : exp t ^ 2 ≤ far ^ 2 := by gcongr
    have k2 : A * exp (σ * t) ≤ A * exp (σ * T) := by gcongr
    have k3 : η * exp (β * exp t) * 1 ≤ 1 := le_trans (by
      --> ⊢ η * rexp (β * rexp t) * 1 ≤ η * rexp (β * far) * (5 + (5 * β + B) * far)
      gcongr; linarith [show 0 ≤ (5 * β + B) * far by positivity]) h3
    have k3 := mul_le_mul_of_nonneg_left k3 (sq_nonneg (exp t))
    --> k3 : rexp t ^ 2 * (η * rexp (β * rexp t) * 1) ≤ rexp t ^ 2 * 1
    have k4 : 0 ≤ A * exp (σ * t) := by positivity
    have k5 : 0 ≤ η * exp t ^ 2 * exp (β * exp t) := by positivity
    rw [abs_mul, abs_of_pos (by positivity)]
    --> ⊢ 4 * ε * |(fun t => rexp t ^ 2 - A * rexp (σ * t) + η * rexp t ^ 2 * rexp (β * rexp t)) t| ≤ c
    refine le_trans (mul_le_mul_of_nonneg_left (abs_le.2 ⟨?_, ?_⟩) (by positivity)) h4 <;>
      (dsimp only; linarith [sq_nonneg (exp t)])
  --> ⊢ η * rexp T ^ 2 * rexp (β * rexp T) ≤ (fun t => 2 * rexp t ^ 2 - A * rexp (σ * t) * σ + η * rexp t ^ 2 * rexp (β * rexp t) * (2 + β * rexp t)) T
  · have k1 : 0 ≤ η * exp T ^ 2 * exp (β * exp T) * (1 + β * exp T) := by positivity
    have k2 := mul_le_mul h6 hσ' hσ.le (sq_nonneg _)
    --> k2 : A * rexp (σ * T) * σ ≤ rexp T ^ 2 * (1 / 2)
    dsimp only; /-> ⊢ η * rexp T ^ 2 * rexp (β * rexp T) ≤ 2 * rexp T ^ 2 - A * rexp (σ * T) * σ + η * rexp T ^ 2 * rexp (β * rexp T) * (2 + β * rexp T) -/ linarith [sq_nonneg (exp T)]
  --> ⊢ Tendsto (fun t => 2 * rexp t ^ 2 - A * rexp (σ * t) * σ + η * rexp t ^ 2 * rexp (β * rexp t) * (2 + β * rexp t)) atBot (𝓝 0)
  · have e := tendsto_exp_atBot
    --> e : Tendsto rexp atBot (𝓝 0)
    have e' : Tendsto (fun t => exp (σ * t)) atBot (𝓝 0) := e.comp (tendsto_id.const_mul_atBot hσ)
    simpa using (((e.pow 2).const_mul 2).sub ((e'.const_mul A).mul_const σ)).add
      ((((e.pow 2).const_mul η).mul (e.const_mul β).rexp).mul ((e.const_mul β).const_add 2))

theorem enclose (H : Constants κ ε σ A β η far c T) {f ft ftt fa faa : ℝ → ℝ → ℝ} (h : Trial f ft ftt fa faa)
    (res : ∀ t ≤ T, ∀ θ, |W (-κ ^ 2) t θ * f t θ - ftt t θ - faa t θ| ≤
      ε * (A * σ ^ 2 / 2 * exp (σ * t) + η * exp t ^ 2 * exp (β * exp t)))
    (pos : ∀ t ≤ T, ∀ θ, W (-κ ^ 2) t θ < 7 → c ≤ f t θ)
    (rim : ∀ θ, |f T θ| < ε * (η * exp T ^ 2 * exp (β * exp T)) ∧ |ft T θ| < ε * (η * exp T ^ 2 * exp (β * exp T)))
    (flat : ∀ e > 0, ∀ᶠ t in atBot, ∀ θ, ft t θ ≤ e) (bdd : ∃ C, ∀ᶠ t in atBot, ∀ θ, f t θ ≤ C)
    {δ : ℝ} (hδ : δ = 4 * ε * (6 + (1 + |attraction|) ^ 2 / (4 * κ ^ 2)) / c) :
    Claim (-κ ^ 2 - δ) ∧ ¬Claim (-κ ^ 2 + δ) := by
  obtain ⟨χ, χ1, χ2, jet, sup, small, r0, r1, lim⟩ := correction H
  --> χ χ1 χ2 : ℝ → ℝ;  jet : Jet χ χ1 χ2
  --> sup : ∀ t ≤ T, ∀ (θ : ℝ), A * σ ^ 2 / 2 * rexp (σ * t) + η * rexp t ^ 2 * rexp (β * rexp t) + rexp t ^ 2 * (W (-κ ^ 2) t θ - 6) ≤ W (-κ ^ 2) t θ * χ t - χ2 t
  --> small : ∀ t ≤ T, ∀ (θ : ℝ), W (-κ ^ 2) t θ < 7 → |4 * ε * χ t| ≤ c
  --> r0 : η * rexp T ^ 2 * rexp (β * rexp T) ≤ χ T;  r1 : η * rexp T ^ 2 * rexp (β * rexp T) ≤ χ1 T
  --> lim : Tendsto χ1 atBot (𝓝 0)
  have wf := @W_far _ _ _ _ _ _ _ _ _ H
  --> wf : ∀ {t : ℝ}, far ≤ rexp t → ∀ (θ : ℝ), 7 + (5 * β * rexp t + β ^ 2 * rexp t ^ 2) ≤ W (-κ ^ 2) t θ ∧ 7 ≤ W (-κ ^ 2) t θ
  obtain ⟨hσ, hσ', hA, hβ, hβκ, hη, -, hc, hε, -, -, -, -, hfar, -⟩ := H
  --> hσ : 0 < σ;  hσ' : σ ≤ 1 / 2;  hA : 0 < A;  hβ : 0 < β;  hβκ : β ≤ κ;  hη : 0 < η;  hc : 0 < c
  --> hε : 0 < ε;  hfar : far ≤ rexp T
  have hκ := hβ.trans_le hβκ
  --> hκ : 0 < κ
  have δ0 : 0 < δ := by rw [hδ]; /-> ⊢ 0 < 4 * ε * (6 + (1 + |attraction|) ^ 2 / (4 * κ ^ 2)) / c -/ positivity
  have r0 := mul_le_mul_of_nonneg_left r0 hε.le
  --> r0 : ε * (η * rexp T ^ 2 * rexp (β * rexp T)) ≤ ε * χ T
  have r1 := mul_le_mul_of_nonneg_left r1 hε.le
  --> r1 : ε * (η * rexp T ^ 2 * rexp (β * rexp T)) ≤ ε * χ1 T
  have sup := fun t ht θ => mul_le_mul_of_nonneg_left (sup t ht θ) hε.le
  --> sup : ∀ t ≤ T, ∀ (θ : ℝ), ε * (… + rexp t ^ 2 * (W (-κ ^ 2) t θ - 6)) ≤ ε * (W (-κ ^ 2) t θ * χ t - χ2 t)
  have near : ∀ᶠ t in atBot, t ≤ T ∧ ∀ θ, W (-κ ^ 2) t θ < 7 := by
    have e := tendsto_exp_atBot
    --> e : Tendsto rexp atBot (𝓝 0)
    filter_upwards [eventually_le_atBot T, ((e.const_mul (1 + |attraction|)).add
      ((e.pow 2).const_mul |-κ ^ 2|)).eventually_lt_const (u := 7) (by simp)] with t h1 h2
    --> t : ℝ;  h1 : t ≤ T;  h2 : (1 + |attraction|) * rexp t + |(-κ ^ 2)| * rexp t ^ 2 < 7
    exact ⟨h1, fun θ => ((le_abs_self _).trans (W_abs _ t θ)).trans_lt h2⟩
  have pay : ∀ t θ y, 0 ≤ y → (W (-κ ^ 2) t θ < 7 → c / 2 ≤ y) →
      0 ≤ exp t ^ 2 * (2 * ε * (W (-κ ^ 2) t θ - 6) + δ * y) := by
    intro t θ y hy hy'
    --> t θ y : ℝ;  hy : 0 ≤ y;  hy' : W (-κ ^ 2) t θ < 7 → c / 2 ≤ y
    refine mul_nonneg (sq_nonneg _) ?_
    --> ⊢ 0 ≤ 2 * ε * (W (-κ ^ 2) t θ - 6) + δ * y
    rcases lt_or_ge (W (-κ ^ 2) t θ) 7 with hW | hW
    --> hW : W (-κ ^ 2) t θ < 7
    · have k1 : 0 ≤ W (-κ ^ 2) t θ + (1 + |attraction|) ^ 2 / (4 * κ ^ 2) := by
        have : (1 + |attraction|) ^ 2 / (4 * κ ^ 2) - (1 + |attraction|) * exp t + κ ^ 2 * exp t ^ 2 =
          ((1 + |attraction|) / (2 * κ) - κ * exp t) ^ 2 := by field_simp; /-> ⊢ ((1 + |attraction|) * (1 + |attraction| - 4 * κ ^ 2 * rexp t) + 4 * κ ^ 4 * rexp t ^ 2) * 2 ^ 2 = 4 * (1 + |attraction| - κ ^ 2 * rexp t * 2) ^ 2 -/ ring
        linarith [(abs_le.1 (W_near (-κ ^ 2) t θ)).1, sq_nonneg ((1 + |attraction|) / (2 * κ) - κ * exp t)]
      rw [eq_div_iff hc.ne'] at hδ
      --> hδ : δ * c = 4 * ε * (6 + (1 + |attraction|) ^ 2 / (4 * κ ^ 2))
      linarith [mul_nonneg hε.le k1, mul_le_mul_of_nonneg_left (hy' hW) δ0.le]
    --> hW : 7 ≤ W (-κ ^ 2) t θ
    · have : 0 ≤ W (-κ ^ 2) t θ - 6 := by linarith
      positivity
  have shift : ∀ d t θ, W (-κ ^ 2 + d) t θ = W (-κ ^ 2) t θ - d * exp t ^ 2 := fun d t θ => by unfold W; /-> d t θ : ℝ  ⊢ rexp t * (cos θ - attraction) - (-κ ^ 2 + d) * rexp t ^ 2 = rexp t * (cos θ - attraction) - -κ ^ 2 * rexp t ^ 2 - d * rexp t ^ 2 -/ ring
  constructor
  --> ⊢ Claim (-κ ^ 2 - δ)
  · have tr := h.radial (jet.mul ε)
    --> tr : Trial (fun t θ => f t θ + ε * χ t) (fun t θ => ft t θ + ε * χ1 t) (fun t θ => ftt t θ + ε * χ2 t) fa faa
    have low : ∀ t ≤ T, ∀ θ, W (-κ ^ 2) t θ < 7 → c / 2 ≤ f t θ + ε * χ t := fun t ht θ hW => by
      --> t : ℝ;  ht : t ≤ T;  θ : ℝ;  hW : W (-κ ^ 2) t θ < 7  ⊢ c / 2 ≤ f t θ + ε * χ t
      linarith [pos t ht θ hW, (abs_le.1 (small t ht θ hW)).1]
    have rise : ∀ θ, 0 < ft T θ + ε * χ1 T := fun θ => by linarith [(abs_lt.1 (rim θ).2).1]
    have p := maximum_principle tr (near.mono fun t ht θ => (half_pos hc).trans_le (low t ht.1 θ (ht.2 θ))) rise
      fun t ht θ hf => by
        --> t : ℝ;  ht : t ≤ T;  θ : ℝ;  hf : f t θ + ε * χ t ≤ 0  ⊢ ftt t θ + ε * χ2 t + faa t θ < 0
        have hW : 7 ≤ W (-κ ^ 2) t θ := not_lt.1 fun hW => by linarith [low t ht θ hW]
        have k1 := mul_nonpos_of_nonneg_of_nonpos (by linarith : 0 ≤ W (-κ ^ 2) t θ) hf
        --> k1 : W (-κ ^ 2) t θ * (f t θ + ε * χ t) ≤ 0
        have k2 : 0 < ε * exp t ^ 2 * (W (-κ ^ 2) t θ - 6) := mul_pos (by positivity) (by linarith)
        linarith [sup t ht θ, (abs_le.1 (res t ht θ)).1]
    --> p : ∀ t ≤ T, ∀ (θ : ℝ), 0 < f t θ + ε * χ t
    rw [sub_eq_add_neg]
    --> ⊢ Claim (-κ ^ 2 + -δ)
    refine barta tr p (fun t ht θ => ?_) (fun θ => (rise θ).le) (fun t ht θ => ?_) fun e he => ?_
    --> t : ℝ;  ht : t ≤ T;  θ : ℝ  ⊢ ftt t θ + ε * χ2 t + faa t θ ≤ W (-κ ^ 2 + -δ) t θ * (f t θ + ε * χ t)
    · have k1 := pay t θ _ (p t ht θ).le (low t ht θ)
      --> k1 : 0 ≤ rexp t ^ 2 * (2 * ε * (W (-κ ^ 2) t θ - 6) + δ * (f t θ + ε * χ t))
      have k2 := mul_nonneg (mul_nonneg δ0.le (sq_nonneg (exp t))) (p t ht θ).le
      --> k2 : 0 ≤ δ * rexp t ^ 2 * (f t θ + ε * χ t)
      rw [shift]
      --> ⊢ ftt t θ + ε * χ2 t + faa t θ ≤ (W (-κ ^ 2) t θ - -δ * rexp t ^ 2) * (f t θ + ε * χ t)
      linarith [sup t ht θ, (abs_le.1 (res t ht θ)).1]
    --> t : ℝ;  ht : T ≤ t;  θ : ℝ  ⊢ 0 ≤ W (-κ ^ 2 + -δ) t θ
    · rw [shift]
      --> ⊢ 0 ≤ W (-κ ^ 2) t θ - -δ * rexp t ^ 2
      linarith [(wf (hfar.trans (exp_le_exp.2 ht)) θ).2, mul_nonneg δ0.le (sq_nonneg (exp t))]
    --> e : ℝ;  he : e > 0  ⊢ ∀ᶠ (t : ℝ) in atBot, ∀ (θ : ℝ), ft t θ + ε * χ1 t ≤ e * (f t θ + ε * χ t)
    · filter_upwards [near, flat (e * c / 4) (by positivity),
        (lim.const_mul ε).eventually_lt_const (u := e * c / 4) (by rw [mul_zero]; positivity)] with t h1 h2 h3 θ
      --> t : ℝ;  h1 : t ≤ T ∧ ∀ (θ : ℝ), W (-κ ^ 2) t θ < 7;  h2 : ∀ (θ : ℝ), ft t θ ≤ e * c / 4
      --> h3 : ε * χ1 t < e * c / 4;  θ : ℝ
      linarith [h2 θ, mul_le_mul_of_nonneg_left (low t h1.1 θ (h1.2 θ)) he.le]
  --> ⊢ ¬Claim (-κ ^ 2 + δ)
  · -- A small multiple of log r makes the function negative close to the origin as well.
    obtain ⟨μ, hμ, tiny⟩ : ∃ μ > 0, ∀ t ≤ T, ∀ θ, |W (-κ ^ 2 + δ) t θ * (μ * (t - T))| ≤ ε * (A * σ ^ 2 / 2 * exp (σ * t)) := by
      obtain ⟨C, hC⟩ : ∃ C, C = 1 + |attraction| + |-κ ^ 2 + δ| * exp T := ⟨_, rfl⟩
      have C0 : 0 < C := by rw [hC]; /-> ⊢ 0 < 1 + |attraction| + |-κ ^ 2 + δ| * rexp T -/ positivity
      refine ⟨ε * A * σ ^ 2 / 4 / C * exp (σ * T - T), by positivity, fun t ht θ => ?_⟩
      --> t : ℝ;  ht : t ≤ T;  θ : ℝ
      --> ⊢ |W (-κ ^ 2 + δ) t θ * (ε * A * σ ^ 2 / 4 / C * rexp (σ * T - T) * (t - T))| ≤ ε * (A * σ ^ 2 / 2 * rexp (σ * t))
      have k1 : |W (-κ ^ 2 + δ) t θ| ≤ C * exp t := (W_abs _ t θ).trans (by
        --> ⊢ (1 + |attraction|) * rexp t + |-κ ^ 2 + δ| * rexp t ^ 2 ≤ C * rexp t
        rw [hC, sq (exp t), ← mul_assoc, ← add_mul]; /-> ⊢ (1 + |attraction| + |-κ ^ 2 + δ| * rexp t) * rexp t ≤ (1 + |attraction| + |-κ ^ 2 + δ| * rexp T) * rexp t -/ gcongr)
      have k2 : |t - T| ≤ 2 * exp ((1 - σ) * (T - t)) := by
        rw [abs_of_nonpos (by linarith)]; /-> ⊢ -(t - T) ≤ 2 * rexp ((1 - σ) * (T - t)) -/ nlinarith [add_one_le_exp ((1 - σ) * (T - t))]
      rw [abs_mul, abs_mul, abs_of_pos (a := _ * exp _) (by positivity)]
      --> ⊢ |W (-κ ^ 2 + δ) t θ| * (… * |t - T|) ≤ ε * (A * σ ^ 2 / 2 * rexp (σ * t))
      calc _ ≤ C * exp t * (ε * A * σ ^ 2 / 4 / C * exp (σ * T - T) * (2 * exp ((1 - σ) * (T - t)))) := by gcongr
        _ = _ := by
          rw [show σ * t = t + (σ * T - T) + (1 - σ) * (T - t) by ring, exp_add, exp_add]; field_simp; /-> ⊢ 2 ^ 2 = 4 -/ ring
    have lin : Jet (fun t => μ * (t - T)) (fun _ => μ * 1) fun _ => 0 :=
      ⟨fun t => ((hasDerivAt_id' t).sub_const T).const_mul μ, fun t => hasDerivAt_const _ _, continuous_const⟩
    --> lin : Jet (fun t => μ * (t - T)) (fun x => μ * 1) fun x => 0
    have low : ∀ t ≤ T, ∀ θ, W (-κ ^ 2) t θ < 7 → c / 2 ≤ f t θ + -2 * ε * χ t := fun t ht θ hW => by
      --> t : ℝ;  ht : t ≤ T;  θ : ℝ;  hW : W (-κ ^ 2) t θ < 7  ⊢ c / 2 ≤ f t θ + -2 * ε * χ t
      linarith [pos t ht θ hW, (abs_le.1 (small t ht θ hW)).2]
    obtain ⟨s, hs, hs'⟩ := near.exists
    --> s : ℝ;  hs : s ≤ T;  hs' : ∀ (θ : ℝ), W (-κ ^ 2) s θ < 7
    obtain ⟨ν, ⟨ν0, ν1⟩, hν⟩ : ∃ ν ∈ Ioo (0 : ℝ) 1, -(c / 2) < ν * (μ * (s - T)) :=
      (Eventually.and (Ioo_mem_nhdsGT one_pos) (((tendsto_id.mul_const _).mono_left nhdsWithin_le_nhds).eventually_const_lt
        (by simpa using hc))).exists
    obtain ⟨C, hC⟩ := bdd
    --> C : ℝ;  hC : ∀ᶠ (t : ℝ) in atBot, ∀ (θ : ℝ), f t θ ≤ C
    obtain ⟨a, ⟨ha, ha'⟩, haC, has, haL⟩ := (near.and (hC.and ((eventually_lt_atBot s).and
      (eventually_lt_atBot (T + -(C + c) / (ν * μ)))))).exists
    --> a : ℝ;  ha : a ≤ T;  ha' : ∀ (θ : ℝ), W (-κ ^ 2) a θ < 7;  haC : ∀ (θ : ℝ), f a θ ≤ C;  has : a < s
    --> haL : a < T + -(C + c) / (ν * μ)
    rw [← sub_lt_iff_lt_add', lt_div_iff₀ (by positivity)] at haL
    --> haL : (a - T) * (ν * μ) < -(C + c)
    refine reverse_barta ((h.radial (jet.mul (-2 * ε))).radial (lin.mul ν)) (a := a) (T := T) (fun θ => ?_) (fun θ => ?_)
      ⟨s, ⟨has, hs⟩, fun θ => by linarith [low s hs θ (hs' θ)]⟩ fun t ht θ hf => ?_
    --> θ : ℝ  ⊢ f a θ + -2 * ε * χ a + ν * (μ * (a - T)) < 0
    · linarith [haC θ, (abs_le.1 (small a ha θ (ha' θ))).1]
    --> θ : ℝ  ⊢ f T θ + -2 * ε * χ T + ν * (μ * (T - T)) < 0
    · linarith [(rim θ).1, le_abs_self (f T θ), abs_nonneg (f T θ)]
    --> t : ℝ;  ht : t ∈ Icc a T;  θ : ℝ;  hf : 0 ≤ f t θ + -2 * ε * χ t + ν * (μ * (t - T))
    --> ⊢ W (-κ ^ 2 + δ) t θ * (f t θ + -2 * ε * χ t + ν * (μ * (t - T))) < ftt t θ + -2 * ε * χ2 t + ν * 0 + faa t θ
    · have k0 := mul_nonneg (mul_pos ν0 hμ).le (sub_nonneg.2 ht.2)
      --> k0 : 0 ≤ ν * μ * (T - t)
      have k1 := pay t θ _ (by linarith) (low t ht.2 θ)
      --> k1 : 0 ≤ rexp t ^ 2 * (2 * ε * (W (-κ ^ 2) t θ - 6) + δ * (f t θ + -2 * ε * χ t))
      have k2 := (mul_le_mul_of_nonneg_left (le_abs_self _) ν0.le).trans
        ((mul_le_of_le_one_left (abs_nonneg _) ν1.le).trans (tiny t ht.2 θ))
      --> k2 : ν * (W (-κ ^ 2 + δ) t θ * (μ * (t - T))) ≤ ε * (A * σ ^ 2 / 2 * rexp (σ * t))
      have k3 : 0 < ε * (η * exp t ^ 2 * exp (β * exp t)) := by positivity
      rw [shift] at k2 ⊢
      --> k2 : ν * ((W (-κ ^ 2) t θ - δ * rexp t ^ 2) * (μ * (t - T))) ≤ ε * (A * σ ^ 2 / 2 * rexp (σ * t))
      --> ⊢ (W (-κ ^ 2) t θ - δ * rexp t ^ 2) * … < …
      linarith [sup t ht.2 θ, (abs_le.1 (res t ht.2 θ)).2]

end Barta
end

/-! ## Cosine series, gluing, and some finite sums -/

noncomputable section
namespace Barta
open Real Finset

def syn (M : ℕ) (u : ℕ → ℝ) (θ : ℝ) : ℝ := ∑ m ∈ range M, (if m = 0 then 1 / 2 else 1) * u m * cos (m * θ)

lemma syn_le {M : ℕ} {u e : ℕ → ℝ} (h : ∀ m, |u m| ≤ e m) (θ : ℝ) : |syn M u θ| ≤ ∑ m ∈ range M, e m := by
  refine (abs_sum_le_sum_abs _ _).trans (sum_le_sum fun m _ => le_trans ?_ (h m))
  --> m : ℕ;  x✝ : m ∈ range M  ⊢ |(if m = 0 then 1 / 2 else 1) * u m * cos (↑m * θ)| ≤ |u m|
  rw [abs_mul, abs_mul]
  --> ⊢ |if m = 0 then 1 / 2 else 1| * |u m| * |cos (↑m * θ)| ≤ |u m|
  exact (mul_le_of_le_one_right (by positivity) (abs_cos_le_one _)).trans
    (mul_le_of_le_one_left (abs_nonneg _) (by split_ifs <;> norm_num))

lemma syn_sub (M : ℕ) (u v : ℕ → ℝ) (θ : ℝ) : syn M u θ - syn M v θ = syn M (fun m => u m - v m) θ := by
  simp only [syn, ← sum_sub_distrib]; /-> ⊢ ∑ x ∈ range M, ((if x = 0 then 1 / 2 else 1) * u x * cos (↑x * θ) - (if x = 0 then 1 / 2 else 1) * v x * cos (↑x * θ)) = ∑ x ∈ range M, (if x = 0 then 1 / 2 else 1) * (u x - v x) * cos (↑x * θ) -/ exact sum_congr rfl fun _ _ => by ring

lemma syn_mul (M : ℕ) (u : ℕ → ℝ) (c θ : ℝ) : c * syn M u θ = syn M (fun m => c * u m) θ := by
  simp only [syn, mul_sum]; /-> ⊢ ∑ i ∈ range M, c * ((if i = 0 then 1 / 2 else 1) * u i * cos (↑i * θ)) = ∑ x ∈ range M, (if x = 0 then 1 / 2 else 1) * (c * u x) * cos (↑x * θ) -/ exact sum_congr rfl fun _ _ => by ring

lemma syn_trial {u u1 u2 : ℕ → ℝ → ℝ} (h : ∀ m, Jet (u m) (u1 m) (u2 m)) (M : ℕ) :
    ∃ fa, Trial (fun t θ => syn M (u · t) θ) (fun t θ => syn M (u1 · t) θ) (fun t θ => syn M (u2 · t) θ) fa
      (fun t θ => syn M (fun m => -m ^ 2 * u m t) θ) := by
  induction M with
  --> ⊢ ∃ fa, Trial (fun t θ => syn 0 (fun x => u x t) θ) (fun t θ => syn 0 (fun x => u1 x t) θ) (fun t θ => syn 0 (fun x => u2 x t) θ) fa fun t θ => syn 0 (fun m => -↑m ^ 2 * u m t) θ
  | zero => exact ⟨fun _ _ => 0, by simpa [syn] using ((h 0).mul 0).trial 0⟩
  | succ M ih =>
    --> ih : ∃ fa, Trial (fun t θ => syn M (fun x => u x t) θ) (fun t θ => syn M (fun x => u1 x t) θ) (fun t θ => syn M (fun x => u2 x t) θ) fa fun t θ => syn M (fun m => -↑m ^ 2 * u m t) θ
    --> ⊢ ∃ fa, Trial (fun t θ => syn (M + 1) (fun x => u x t) θ) (fun t θ => syn (M + 1) (fun x => u1 x t) θ) (fun t θ => syn (M + 1) (fun x => u2 x t) θ) fa fun t θ => syn (M + 1) (fun m => -↑m ^ 2 * u m t) θ
    obtain ⟨fa, ih⟩ := ih
    --> fa : ℝ → ℝ → ℝ
    --> ih : Trial (fun t θ => syn M (fun x => u x t) θ) (fun t θ => syn M (fun x => u1 x t) θ) (fun t θ => syn M (fun x => u2 x t) θ) fa fun t θ => syn M (fun m => -↑m ^ 2 * u m t) θ
    have := ih.add (((h M).mul (if M = 0 then 1 / 2 else 1)).trial M)
    simp only [mul_left_comm (-(M : ℝ) ^ 2)] at this
    simp only [syn, sum_range_succ]
    exact ⟨_, this⟩

lemma syn_cos (u : ℕ → ℝ) (θ : ℝ) (K : ℕ) : cos θ * syn (K + 1) u θ =
    syn (K + 1) (fun m => (u (if m = 0 then 1 else m - 1) + u (m + 1)) / 2) θ
      + (u K * cos (K * θ + θ) - u (K + 1) * cos (K * θ)) / 2 := by
  induction K with
  --> ⊢ cos θ * syn (0 + 1) u θ = syn (0 + 1) … θ + (u 0 * cos (↑0 * θ + θ) - u (0 + 1) * cos (↑0 * θ)) / 2
  | zero => simp [syn]; /-> ⊢ cos θ * (2⁻¹ * u 0) = 2⁻¹ * u 1 + (u 0 * cos θ - u 1) / 2 -/ ring
  | succ K ih =>
    --> ih : cos θ * syn (K + 1) u θ = syn (K + 1) (fun m => (u (if m = 0 then 1 else m - 1) + u (m + 1)) / 2) θ + (u K * cos (↑K * θ + θ) - u (K + 1) * cos (↑K * θ)) / 2
    --> ⊢ cos θ * syn (K + 1 + 1) u θ = syn (K + 1 + 1) … θ + (u (K + 1) * cos (↑(K + 1) * θ + θ) - u (K + 1 + 1) * cos (↑(K + 1) * θ)) / 2
    simp only [syn, sum_range_succ _ (K + 1), Nat.succ_ne_zero, if_false, Nat.add_sub_cancel, Nat.cast_succ, add_one_mul] at ih ⊢
    --> ih : cos θ * ∑ m ∈ range (K + 1), (if m = 0 then 1 / 2 else 1) * u m * cos (↑m * θ) = ∑ x ∈ range (K + 1), (if x = 0 then 1 / 2 else 1) * ((u (if x = 0 then 1 else x - 1) + u (x + 1)) / 2) * cos (↑x * θ) + …
    --> ⊢ cos θ * (∑ m ∈ range (K + 1), (if m = 0 then 1 / 2 else 1) * u m * cos (↑m * θ) + 1 * u (K + 1) * cos (↑K * θ + θ)) = ∑ x ∈ range (K + 1), (if x = 0 then 1 / 2 else 1) * ((u (if x = 0 then 1 else x - 1) + u (x + 1)) / 2) * cos (↑x * θ) + 1 * ((u K + u (K + 1 + 1)) / 2) * cos (↑K * θ + θ) + (u (K + 1) * cos (↑K * θ + θ + θ) - u (K + 1 + 1) * cos (↑K * θ + θ)) / 2
    have := cos_sub (K * θ + θ) θ
    --> this : cos (↑K * θ + θ - θ) = cos (↑K * θ + θ) * cos θ + sin (↑K * θ + θ) * sin θ
    rw [add_sub_cancel_right] at this
    --> this : cos (↑K * θ) = cos (↑K * θ + θ) * cos θ + sin (↑K * θ + θ) * sin θ
    linear_combination ih - u (K + 1) / 2 * (this + cos_add (K * θ + θ) θ)

/-- r² (H + κ²) applied to a cosine series, given its coefficients and their second derivatives. -/
def defect (M : ℕ) (κ t θ : ℝ) (u u2 : ℕ → ℝ) : ℝ :=
  W (-κ ^ 2) t θ * syn M u θ - syn M u2 θ - syn M (fun m => -m ^ 2 * u m) θ

def modeDefect (κ t : ℝ) (u u2 : ℕ → ℝ) (m : ℕ) : ℝ :=
  exp t * ((u (if m = 0 then 1 else m - 1) + u (m + 1)) / 2) + (m ^ 2 - attraction * exp t + κ ^ 2 * exp t ^ 2) * u m - u2 m

lemma defect_le {M K : ℕ} {κ t : ℝ} {u u2 e : ℕ → ℝ} (hK : K < M) (h0 : ∀ m, K ≤ m → u m = 0)
    (h : ∀ m, |modeDefect κ t u u2 m| ≤ e m) (θ : ℝ) : |defect M κ t θ u u2| ≤ ∑ m ∈ range M, e m := by
  obtain ⟨M, rfl⟩ : ∃ k, M = k + 1 := ⟨M - 1, by omega⟩
  --> ⊢ |defect (M + 1) κ t θ u u2| ≤ ∑ m ∈ range (M + 1), e m
  have c := syn_cos u θ M
  --> c : cos θ * syn (M + 1) u θ = syn (M + 1) (fun m => (u (if m = 0 then 1 else m - 1) + u (m + 1)) / 2) θ + (u M * cos (↑M * θ + θ) - u (M + 1) * cos (↑M * θ)) / 2
  simp only [h0 M (by omega), h0 (M + 1) (by omega), zero_mul, sub_self, zero_div, add_zero] at c
  --> c : cos θ * syn (M + 1) u θ = syn (M + 1) (fun m => (u (if m = 0 then 1 else m - 1) + u (m + 1)) / 2) θ
  rw [defect, show ∀ y, W (-κ ^ 2) t θ * y = exp t * (cos θ * y) - (attraction * exp t - κ ^ 2 * exp t ^ 2) * y from
    fun y => by unfold W; ring, c]
  --> ⊢ |rexp t * syn (M + 1) (fun m => (u (if m = 0 then 1 else m - 1) + u (m + 1)) / 2) θ - (attraction * rexp t - κ ^ 2 * rexp t ^ 2) * syn (M + 1) u θ - syn (M + 1) u2 θ - syn (M + 1) (fun m => -↑m ^ 2 * u m) θ| ≤ ∑ m ∈ range (M + 1), e m
  simp only [syn_mul, syn_sub]
  --> ⊢ |syn (M + 1) (fun m => rexp t * (… / 2) - … * u m - u2 m - -↑m ^ 2 * u m) θ| ≤ ∑ m ∈ range (M + 1), e m
  exact syn_le (fun m => le_of_eq_of_le (congrArg _ (by unfold modeDefect; ring)) (h m)) θ

lemma syn_near {M : ℕ} {u v e : ℕ → ℝ} (h : ∀ m, |u m - v m| ≤ e m) (θ : ℝ) :
    |syn M u θ - syn M v θ| ≤ ∑ m ∈ range M, e m := by
  rw [syn_sub]; /-> ⊢ |syn M (fun m => u m - v m) θ| ≤ ∑ m ∈ range M, e m -/ exact syn_le h θ

lemma defect_near {u v u2 v2 e : ℕ → ℝ} (h : ∀ m, |u m - v m| ≤ e m) (h2 : ∀ m, |u2 m - v2 m| ≤ e m) (κ t : ℝ) (m : ℕ) :
    |modeDefect κ t u u2 m| ≤ |modeDefect κ t v v2 m| + ((1 + m ^ 2 + |attraction| * exp t + κ ^ 2 * exp t ^ 2) * e m
      + exp t * ((e (if m = 0 then 1 else m - 1) + e (m + 1)) / 2)) := by
  have k0 : |m ^ 2 - attraction * exp t + κ ^ 2 * exp t ^ 2| ≤ m ^ 2 + |attraction| * exp t + κ ^ 2 * exp t ^ 2 := by
    rw [sub_eq_add_neg]; /-> ⊢ |↑m ^ 2 + -(attraction * rexp t) + κ ^ 2 * rexp t ^ 2| ≤ ↑m ^ 2 + |attraction| * rexp t + κ ^ 2 * rexp t ^ 2 -/ exact (abs_add_three _ _ _).trans (by simp)
  have k1 := mul_le_mul k0 (h m) (abs_nonneg _) (by positivity)
  --> k1 : |↑m ^ 2 - attraction * rexp t + κ ^ 2 * rexp t ^ 2| * |u m - v m| ≤ (↑m ^ 2 + |attraction| * rexp t + κ ^ 2 * rexp t ^ 2) * e m
  have k2 := fun m => mul_le_mul (abs_exp t).le (h m) (abs_nonneg _) (exp_pos t).le
  --> k2 : ∀ (m : ℕ), |rexp t| * |u m - v m| ≤ rexp t * e m
  simp only [← abs_mul, abs_le] at k1 k2 h2
  --> k1 : -(… * e m) ≤ (↑m ^ 2 - attraction * rexp t + κ ^ 2 * rexp t ^ 2) * (u m - v m) ∧ (↑m ^ 2 - attraction * rexp t + κ ^ 2 * rexp t ^ 2) * (u m - v m) ≤ (↑m ^ 2 + |attraction| * rexp t + κ ^ 2 * rexp t ^ 2) * e m
  --> k2 : ∀ (m : ℕ), -(rexp t * e m) ≤ rexp t * (u m - v m) ∧ rexp t * (u m - v m) ≤ rexp t * e m
  --> h2 : ∀ (m : ℕ), -e m ≤ u2 m - v2 m ∧ u2 m - v2 m ≤ e m
  have a := le_abs_self (modeDefect κ t v v2 m)
  --> a : modeDefect κ t v v2 m ≤ |modeDefect κ t v v2 m|
  have b := neg_abs_le (modeDefect κ t v v2 m)
  --> b : -|modeDefect κ t v v2 m| ≤ modeDefect κ t v v2 m
  obtain ⟨c, d⟩ := k2 (if m = 0 then 1 else m - 1)
  --> c : -(rexp t * e (if m = 0 then 1 else m - 1)) ≤ rexp t * (u (if m = 0 then 1 else m - 1) - v (if m = 0 then 1 else m - 1))
  --> d : rexp t * (u (if m = 0 then 1 else m - 1) - v (if m = 0 then 1 else m - 1)) ≤ rexp t * e (if m = 0 then 1 else m - 1)
  rw [abs_le]
  --> ⊢ -(|modeDefect κ t v v2 m| + …) ≤ modeDefect κ t u u2 m ∧ modeDefect κ t u u2 m ≤ |modeDefect κ t v v2 m| + ((1 + ↑m ^ 2 + |attraction| * rexp t + κ ^ 2 * rexp t ^ 2) * e m + rexp t * ((e (if m = 0 then 1 else m - 1) + e (m + 1)) / 2))
  unfold modeDefect at *
  --> a : rexp t * ((v (if m = 0 then 1 else m - 1) + v (m + 1)) / 2) + (↑m ^ 2 - attraction * rexp t + κ ^ 2 * rexp t ^ 2) * v m - v2 m ≤ |rexp t * ((v (if m = 0 then 1 else m - 1) + v (m + 1)) / 2) + (↑m ^ 2 - attraction * rexp t + κ ^ 2 * rexp t ^ 2) * v m - v2 m|
  --> b : -|rexp t * ((v (if m = 0 then 1 else m - 1) + v (m + 1)) / 2) + (↑m ^ 2 - attraction * rexp t + κ ^ 2 * rexp t ^ 2) * v m - v2 m| ≤ rexp t * ((v (if m = 0 then 1 else m - 1) + v (m + 1)) / 2) + (↑m ^ 2 - attraction * rexp t + κ ^ 2 * rexp t ^ 2) * v m - v2 m
  --> ⊢ (long)
  constructor <;> linarith [k1.1, k1.2, (k2 (m + 1)).1, (k2 (m + 1)).2, (h2 m).1, (h2 m).2]

/-- Derivative `d` of exp(y) g, from the derivatives of y and of g. -/
def scaled (y y1 y2 : ℝ) (g : ℕ → ℝ) (d : ℕ) : ℝ :=
  exp y * if d = 0 then g 0 else if d = 1 then g 1 + y1 * g 0 else g 2 + 2 * y1 * g 1 + (y1 ^ 2 + y2) * g 0

lemma scaled_jet {y y1 y2 : ℝ → ℝ} {g : ℕ → ℝ → ℝ} (k : Jet y y1 y2) (h : Jet (g 0) (g 1) (g 2)) :
    Jet (fun t => scaled (y t) (y1 t) (y2 t) (g · t) 0) (fun t => scaled (y t) (y1 t) (y2 t) (g · t) 1)
      (fun t => scaled (y t) (y1 t) (y2 t) (g · t) 2) := by
  have := k.c0; have := k.c1; have := k.c2; have := h.c0; have := h.c1; have := h.c2
  --> this✝⁴ : Continuous y;  this✝³ : Continuous y1;  this✝² : Continuous y2;  this✝¹ : Continuous (g 0)
  --> this✝ : Continuous (g 1);  this : Continuous (g 2)
  simp only [scaled, if_true, one_ne_zero, if_false, OfNat.ofNat_ne_zero, OfNat.ofNat_ne_one]
  --> ⊢ Jet (fun t => rexp (y t) * g 0 t) (fun t => rexp (y t) * (g 1 t + y1 t * g 0 t)) fun t => rexp (y t) * (g 2 t + 2 * y1 t * g 1 t + (y1 t ^ 2 + y2 t) * g 0 t)
  exact ⟨fun t => ((k.d1 t).exp.fun_mul (h.d1 t)).congr_deriv (by ring),
    fun t => ((k.d1 t).exp.fun_mul ((h.d2 t).fun_add ((k.d2 t).fun_mul (h.d1 t)))).congr_deriv (by ring), by fun_prop⟩

lemma scaled_sub (y y1 y2 : ℝ) (g h : ℕ → ℝ) : ∑ d ∈ range 3, |scaled y y1 y2 g d - scaled y y1 y2 h d| ≤
    exp y * ((1 + |y1|) ^ 2 + |y2|) * ∑ d ∈ range 3, |g d - h d| := by
  have e : ∀ d, scaled y y1 y2 g d - scaled y y1 y2 h d = scaled y y1 y2 (fun d => g d - h d) d := fun d => by
    --> d : ℕ  ⊢ scaled y y1 y2 g d - scaled y y1 y2 h d = scaled y y1 y2 (fun d => g d - h d) d
    unfold scaled; split_ifs <;> ring
  simp only [e]
  --> ⊢ ∑ x ∈ range 3, |scaled y y1 y2 (fun d => g d - h d) x| ≤ …
  simp only [sum_range_succ, sum_range_zero, zero_add, scaled, if_true, one_ne_zero, if_false, OfNat.ofNat_ne_zero,
    OfNat.ofNat_ne_one, abs_mul, abs_exp, ← mul_add, mul_assoc (exp y)]
  --> ⊢ rexp y * (|g 0 - h 0| + |g 1 - h 1 + y1 * (g 0 - h 0)| + |g 2 - h 2 + 2 * y1 * (g 1 - h 1) + (y1 ^ 2 + y2) * (g 0 - h 0)|) ≤ rexp y * (((1 + |y1|) ^ 2 + |y2|) * (|g 0 - h 0| + |g 1 - h 1| + |g 2 - h 2|))
  generalize g 0 - h 0 = a, g 1 - h 1 = b, g 2 - h 2 = c
  --> a b c : ℝ
  --> ⊢ rexp y * (|a| + |b + y1 * a| + |c + 2 * y1 * b + (y1 ^ 2 + y2) * a|) ≤ rexp y * (((1 + |y1|) ^ 2 + |y2|) * (|a| + |b| + |c|))
  refine mul_le_mul_of_nonneg_left ?_ (exp_pos y).le
  --> ⊢ |a| + |b + y1 * a| + |c + 2 * y1 * b + (y1 ^ 2 + y2) * a| ≤ ((1 + |y1|) ^ 2 + |y2|) * (|a| + |b| + |c|)
  have k1 := abs_add_le b (y1 * a)
  --> k1 : |b + y1 * a| ≤ |b| + |y1 * a|
  have k2 := abs_add_three c (2 * y1 * b) ((y1 ^ 2 + y2) * a)
  --> k2 : |c + 2 * y1 * b + (y1 ^ 2 + y2) * a| ≤ |c| + |2 * y1 * b| + |(y1 ^ 2 + y2) * a|
  have k3 := mul_le_mul_of_nonneg_right (abs_add_le (y1 ^ 2) y2) (abs_nonneg a)
  --> k3 : |y1 ^ 2 + y2| * |a| ≤ (|y1 ^ 2| + |y2|) * |a|
  have k4 : 0 ≤ |y1| * |a| + (|y1| ^ 2 + |y2|) * |b| + (2 * |y1| + |y1| ^ 2 + |y2|) * |c| := by positivity
  simp only [abs_mul, abs_pow, abs_two] at k1 k2 k3
  --> k1 : |b + y1 * a| ≤ |b| + |y1| * |a|
  --> k2 : |c + 2 * y1 * b + (y1 ^ 2 + y2) * a| ≤ |c| + 2 * |y1| * |b| + |y1 ^ 2 + y2| * |a|
  --> k3 : |y1 ^ 2 + y2| * |a| ≤ (|y1| ^ 2 + |y2|) * |a|
  linarith

/-- Derivative `d` of exp(−κ r) w. -/
def damp (κ : ℝ) (w : ℕ → ℝ → ℝ) (d : ℕ) (t : ℝ) : ℝ := scaled (-(κ * exp t)) (-(κ * exp t)) (-(κ * exp t)) (w · t) d

lemma damp_zero (κ : ℝ) (w : ℕ → ℝ → ℝ) (t : ℝ) : damp κ w 0 t = exp (-(κ * exp t)) * w 0 t := rfl

lemma damp_jet (κ : ℝ) {w : ℕ → ℝ → ℝ} (h : Jet (w 0) (w 1) (w 2)) : Jet (damp κ w 0) (damp κ w 1) (damp κ w 2) :=
  have d := fun t => ((hasDerivAt_exp t).const_mul κ).fun_neg
  scaled_jet ⟨d, d, by fun_prop⟩ h

lemma damp_defect (κ t : ℝ) (w : ℕ → ℕ → ℝ → ℝ) (m : ℕ) :
    modeDefect κ t (fun m => damp κ (w m) 0 t) (fun m => damp κ (w m) 2 t) m = exp (-(κ * exp t)) *
      (m ^ 2 * w m 0 t - w m 2 t + exp t * (κ * (2 * w m 1 t + w m 0 t)
        + (w (if m = 0 then 1 else m - 1) 0 t + w (m + 1) 0 t) / 2 - attraction * w m 0 t)) := by
  simp only [modeDefect, damp, scaled, if_true, if_false, OfNat.ofNat_ne_zero, OfNat.ofNat_ne_one]; /-> ⊢ rexp t * ((rexp (-(κ * rexp t)) * w (if m = 0 then 1 else m - 1) 0 t + rexp (-(κ * rexp t)) * w (m + 1) 0 t) / 2) + (↑m ^ 2 - attraction * rexp t + κ ^ 2 * rexp t ^ 2) * (rexp (-(κ * rexp t)) * w m 0 t) - rexp (-(κ * rexp t)) * (w m 2 t + 2 * -(κ * rexp t) * w m 1 t + ((-(κ * rexp t)) ^ 2 + -(κ * rexp t)) * w m 0 t) = … -/ ring

/-- Subtracting a quadratic lets a function be switched on at `a` without a jump. -/
lemma switch_on {g : ℕ → ℝ → ℝ} (h : Jet (g 0) (g 1) (g 2)) (a L : ℝ) : ∃ H : ℕ → ℝ → ℝ, Jet (H 0) (H 1) (H 2) ∧
    (∀ d, ∀ t ≤ a, H d t = 0) ∧
    ∀ d < 3, ∀ t, a ≤ t → t - a ≤ L → |H d t - g d t| ≤ (1 + L) ^ 2 * ∑ d ∈ range 3, |g d a| := by
  let q : ℕ → ℝ → ℝ := fun d t => if d = 0 then g 0 a + g 1 a * (t - a) + g 2 a * ((t - a) ^ 2 / 2)
    else if d = 1 then g 1 a + g 2 a * (t - a) else g 2 a
  have l := fun t : ℝ => (hasDerivAt_id' t).sub_const a
  --> l : ∀ (t : ℝ), HasDerivAt (fun x => x - a) 1 t
  refine ⟨fun d t => if t ≤ a then 0 else g d t - q d t,
    ⟨deriv_cut (fun t => (h.d1 t).sub ?_) (by simp [q]) (by simp [q]),
     deriv_cut (fun t => (h.d2 t).sub ?_) (by simp [q]) (by simp [q]),
     Continuous.if_le continuous_const (h.c2.sub (continuous_const (y := g 2 a))) continuous_id continuous_const (by simp [q])⟩,
    fun d t ht => if_pos ht, fun d hd t h1 h2 => ?_⟩
  --> t : ℝ  ⊢ HasDerivAt (q 0) (q 1 t) t
  · exact ((((l t).const_mul (g 1 a)).const_add (g 0 a)).fun_add ((((l t).fun_pow 2).div_const 2).const_mul (g 2 a))).congr_deriv
      (by simp [q])
  --> t : ℝ  ⊢ HasDerivAt (q 1) (q 2 t) t
  · exact (((l t).const_mul (g 2 a)).const_add (g 1 a)).congr_deriv (by simp [q])
  --> d : ℕ;  hd : d < 3;  t : ℝ;  h1 : a ≤ t;  h2 : t - a ≤ L
  --> ⊢ |(fun d t => if t ≤ a then 0 else g d t - q d t) d t - g d t| ≤ (1 + L) ^ 2 * ∑ d ∈ range 3, |g d a|
  · have e : (if t ≤ a then 0 else g d t - q d t) - g d t = -q d t := by
      split_ifs with k
      --> k : t ≤ a  ⊢ 0 - g d t = -q d t
      · obtain rfl := le_antisymm k h1
        --> l : ∀ (t_1 : ℝ), HasDerivAt (fun x => x - t) 1 t_1;  h1 : t ≤ t;  h2 : t - t ≤ L;  k : t ≤ t
        interval_cases d <;> simp [q]
      --> k : ¬t ≤ a  ⊢ g d t - q d t - g d t = -q d t
      · ring
    have b : ∀ x y z : ℝ, |x| ≤ (1 + L) ^ 2 → |y| ≤ (1 + L) ^ 2 → |z| ≤ (1 + L) ^ 2 →
        |g 0 a * x + g 1 a * y + g 2 a * z| ≤ (1 + L) ^ 2 * ∑ d ∈ range 3, |g d a| := fun x y z hx hy hz => by
      --> x y z : ℝ;  hx : |x| ≤ (1 + L) ^ 2;  hy : |y| ≤ (1 + L) ^ 2;  hz : |z| ≤ (1 + L) ^ 2
      --> ⊢ |g 0 a * x + g 1 a * y + g 2 a * z| ≤ (1 + L) ^ 2 * ∑ d ∈ range 3, |g d a|
      refine (abs_add_three _ _ _).trans ?_
      --> ⊢ |g 0 a * x| + |g 1 a * y| + |g 2 a * z| ≤ (1 + L) ^ 2 * ∑ d ∈ range 3, |g d a|
      simp only [sum_range_succ, sum_range_zero, zero_add, abs_mul, mul_comm ((1 + L) ^ 2), add_mul]
      --> ⊢ |g 0 a| * |x| + |g 1 a| * |y| + |g 2 a| * |z| ≤ |g 0 a| * (1 + L) ^ 2 + |g 1 a| * (1 + L) ^ 2 + |g 2 a| * (1 + L) ^ 2
      gcongr
    have b0 : |(0 : ℝ)| ≤ (1 + L) ^ 2 := by simp [sq_nonneg]
    have b1 : |(1 : ℝ)| ≤ (1 + L) ^ 2 := by rw [abs_one]; /-> ⊢ 1 ≤ (1 + L) ^ 2 -/ nlinarith
    have b2 : |t - a| ≤ (1 + L) ^ 2 := by rw [abs_of_nonneg (by linarith)]; /-> ⊢ t - a ≤ (1 + L) ^ 2 -/ nlinarith
    have b3 : |(t - a) ^ 2 / 2| ≤ (1 + L) ^ 2 := by rw [abs_of_nonneg (by positivity)]; /-> ⊢ (t - a) ^ 2 / 2 ≤ (1 + L) ^ 2 -/ nlinarith
    dsimp only
    --> ⊢ |(if t ≤ a then 0 else g d t - q d t) - g d t| ≤ (1 + L) ^ 2 * ∑ d ∈ range 3, |g d a|
    rw [e, abs_neg]
    --> ⊢ |q d t| ≤ (1 + L) ^ 2 * ∑ d ∈ range 3, |g d a|
    interval_cases d
    --> hd : 0 < 3;  e : (if t ≤ a then 0 else g 0 t - q 0 t) - g 0 t = -q 0 t
    --> ⊢ |q 0 t| ≤ (1 + L) ^ 2 * ∑ d ∈ range 3, |g d a|
    · simpa [q] using b _ _ _ b1 b2 b3
    --> hd : 1 < 3;  e : (if t ≤ a then 0 else g 1 t - q 1 t) - g 1 t = -q 1 t
    --> ⊢ |q 1 t| ≤ (1 + L) ^ 2 * ∑ d ∈ range 3, |g d a|
    · simpa [q] using b _ _ _ b0 b1 b2
    --> hd : 2 < 3;  e : (if t ≤ a then 0 else g 2 t - q 2 t) - g 2 t = -q 2 t
    --> ⊢ |q 2 t| ≤ (1 + L) ^ 2 * ∑ d ∈ range 3, |g d a|
    · simpa [q] using b _ _ _ b0 b0 b1

lemma glue {g : ℕ → ℕ → ℝ → ℝ} (h : ∀ j, Jet (g j 0) (g j 1) (g j 2)) (s : ℕ → ℝ) (n : ℕ) (L : ℝ) :
    ∃ u : ℕ → ℝ → ℝ, Jet (u 0) (u 1) (u 2) ∧ ∀ j ≤ n, ∀ t, (∀ i < j, s i ≤ t ∧ t - s i ≤ L) →
      (∀ i < n, j ≤ i → t ≤ s i) → ∀ d < 3,
      |u d t - g j d t| ≤ (1 + L) ^ 2 * ∑ i ∈ range j, ∑ d ∈ range 3, |g (i + 1) d (s i) - g i d (s i)| := by
  choose H jet off on using fun i => switch_on (g := fun d t => g (i + 1) d t - g i d t)
    ⟨fun t => ((h _).d1 t).sub ((h _).d1 t), fun t => ((h _).d2 t).sub ((h _).d2 t), (h _).c2.sub (h _).c2⟩ (s i) L
  --> H : ℕ → ℕ → ℝ → ℝ;  jet : ∀ (i : ℕ), Jet (H i 0) (H i 1) (H i 2)
  --> off : ∀ (i d : ℕ), ∀ t ≤ s i, H i d t = 0
  --> on : ∀ (i d : ℕ), d < 3 → ∀ (t : ℝ), s i ≤ t → t - s i ≤ L → |H i d t - (g (i + 1) d t - g i d t)| ≤ (1 + L) ^ 2 * ∑ d ∈ range 3, |g (i + 1) d (s i) - g i d (s i)|
  refine ⟨fun d t => g 0 d t + ∑ i ∈ range n, H i d t,
    ⟨fun t => ((h 0).d1 t).add (.fun_sum fun i _ => (jet i).d1 t), fun t => ((h 0).d2 t).add (.fun_sum fun i _ => (jet i).d2 t),
      (h 0).c2.add (continuous_finsetSum _ fun i _ => (jet i).c2)⟩, fun j hj t h1 h2 d hd => ?_⟩
  --> j : ℕ;  hj : j ≤ n;  t : ℝ;  h1 : ∀ i < j, s i ≤ t ∧ t - s i ≤ L;  h2 : ∀ i < n, j ≤ i → t ≤ s i
  --> d : ℕ;  hd : d < 3  ⊢ |(fun d t => g 0 d t + ∑ i ∈ range n, H i d t) d t - g j d t| ≤ …
  have : g 0 d t + ∑ i ∈ range n, H i d t - g j d t = ∑ i ∈ range j, (H i d t - (g (i + 1) d t - g i d t)) := by
    rw [sum_sub_distrib, sum_range_sub (g · d t), ← sum_subset (range_subset_range.2 hj)
      fun i a b => off i d t (h2 i (mem_range.1 a) (by simpa using b))]
    --> ⊢ g 0 d t + ∑ x ∈ range j, H x d t - g j d t = ∑ x ∈ range j, H x d t - (g j d t - g 0 d t)
    ring
  dsimp only
  --> ⊢ |g 0 d t + ∑ i ∈ range n, H i d t - g j d t| ≤ …
  rw [this, mul_sum]
  --> ⊢ |∑ i ∈ range j, (H i d t - (g (i + 1) d t - g i d t))| ≤ ∑ i ∈ range j, (1 + L) ^ 2 * …
  exact (abs_sum_le_sum_abs _ _).trans (sum_le_sum fun i hi => on i d hd t (h1 i (mem_range.1 hi)).1 (h1 i (mem_range.1 hi)).2)

/-- Gluing r^c g instead gives changes that fall off as r^(−c). -/
lemma glue_decay {g : ℕ → ℕ → ℝ → ℝ} (h : ∀ j, Jet (g j 0) (g j 1) (g j 2)) (s : ℕ → ℝ) (n : ℕ) (L : ℝ) (c : ℕ) :
    ∃ u : ℕ → ℝ → ℝ, Jet (u 0) (u 1) (u 2) ∧ ∀ j ≤ n, ∀ t, (∀ i < j, s i ≤ t ∧ t - s i ≤ L) →
      (∀ i < n, j ≤ i → t ≤ s i) → ∀ d < 3, |u d t - g j d t| ≤ 3 * (1 + (c : ℝ)) ^ 4 * (1 + L) ^ 2 *
        (∑ i ∈ range j, exp (c * s i) * ∑ d ∈ range 3, |g (i + 1) d (s i) - g i d (s i)|) * exp (-(c * t)) := by
  have lin := fun t : ℝ => hasDerivAt_const_mul (x := t) (c : ℝ)
  --> lin : ∀ (t : ℝ), HasDerivAt (fun y => ↑c * y) (↑c) t
  obtain ⟨v, jet, hv⟩ := glue (g := fun j d t => scaled (c * t) c 0 (g j · t) d)
    (fun j => scaled_jet ⟨lin, fun t => hasDerivAt_const t _, continuous_const⟩ (h j)) s n L
  --> v : ℕ → ℝ → ℝ;  jet : Jet (v 0) (v 1) (v 2)
  --> hv : ∀ j ≤ n, ∀ (t : ℝ), (∀ i < j, s i ≤ t ∧ t - s i ≤ L) → (∀ i < n, j ≤ i → t ≤ s i) → ∀ d < 3, |v d t - scaled (↑c * t) (↑c) 0 (fun x => g j x t) d| ≤ (1 + L) ^ 2 * ∑ i ∈ range j, ∑ d ∈ range 3, |scaled (↑c * s i) (↑c) 0 (fun x => g (i + 1) x (s i)) d - scaled (↑c * s i) (↑c) 0 (fun x => g i x (s i)) d|
  refine ⟨fun d t => scaled (-(c * t)) (-c) 0 (v · t) d,
    scaled_jet ⟨fun t => (lin t).fun_neg, fun t => hasDerivAt_const t _, continuous_const⟩ jet, fun j hj t h1 h2 d hd => ?_⟩
  --> j : ℕ;  hj : j ≤ n;  t : ℝ;  h1 : ∀ i < j, s i ≤ t ∧ t - s i ≤ L;  h2 : ∀ i < n, j ≤ i → t ≤ s i
  --> d : ℕ;  hd : d < 3  ⊢ |(fun d t => scaled (-(↑c * t)) (-↑c) 0 (fun x => v x t) d) d t - g j d t| ≤ …
  have e : g j d t = scaled (-(c * t)) (-c) 0 (scaled (c * t) c 0 (g j · t)) d := by
    interval_cases d <;> simp [scaled, exp_neg] <;> field_simp <;> ring
  have k : ∀ d ∈ range 3, |v d t - scaled (c * t) c 0 (g j · t) d| ≤
      (1 + L) ^ 2 * ((1 + (c : ℝ)) ^ 2 * ∑ i ∈ range j, exp (c * s i) * ∑ d ∈ range 3, |g (i + 1) d (s i) - g i d (s i)|) := by
    refine fun d hd => (hv j hj t h1 h2 d (mem_range.1 hd)).trans (mul_le_mul_of_nonneg_left ?_ (sq_nonneg _))
    --> hd✝ : d✝ < 3;  e : g j d✝ t = scaled (-(↑c * t)) (-↑c) 0 (scaled (↑c * t) (↑c) 0 fun x => g j x t) d✝
    --> hd : d ∈ range 3
    --> ⊢ ∑ i ∈ range j, ∑ d ∈ range 3, |scaled (↑c * s i) (↑c) 0 (fun x => g (i + 1) x (s i)) d - scaled (↑c * s i) (↑c) 0 (fun x => g i x (s i)) d| ≤ (1 + ↑c) ^ 2 * …
    rw [mul_sum]
    --> ⊢ … ≤ ∑ i ∈ range j, (1 + ↑c) ^ 2 * (rexp (↑c * s i) * …)
    exact sum_le_sum fun i _ => (scaled_sub _ _ _ _ _).trans_eq (by rw [Nat.abs_cast, abs_zero]; /-> i : ℕ;  x✝ : i ∈ range j  ⊢ rexp (↑c * s i) * ((1 + ↑c) ^ 2 + 0) * … = (1 + ↑c) ^ 2 * (rexp (↑c * s i) * ∑ d ∈ range 3, |g (i + 1) d (s i) - g i d (s i)|) -/ ring)
  rw [e]
  --> ⊢ |… - scaled (-(↑c * t)) (-↑c) 0 (scaled (↑c * t) (↑c) 0 fun x => g j x t) d| ≤ …
  refine le_trans ?_ ((scaled_sub (-(c * t)) (-c) 0 _ _).trans ((mul_le_mul_of_nonneg_left (sum_le_sum k) (by positivity)).trans_eq ?_))
  --> ⊢ … ≤ ∑ d ∈ range 3, |scaled (-(↑c * t)) (-↑c) 0 (fun d => v d t) d - scaled (-(↑c * t)) (-↑c) 0 (scaled (↑c * t) (↑c) 0 fun x => g j x t) d|
  · exact single_le_sum (f := fun d => |scaled (-(c * t)) (-c) 0 (v · t) d - scaled (-(c * t)) (-c) 0 (scaled (c * t) c 0 (g j · t)) d|)
      (fun _ _ => abs_nonneg _) (mem_range.2 hd)
  --> ⊢ rexp (-(↑c * t)) * ((1 + |(-↑c)|) ^ 2 + |0|) * ∑ i ∈ range 3, (1 + L) ^ 2 * ((1 + ↑c) ^ 2 * …) = (3 * (1 + ↑c) ^ 4 * (1 + L) ^ 2 * ∑ i ∈ range j, rexp (↑c * s i) * ∑ d ∈ range 3, |g (i + 1) d (s i) - g i d (s i)|) * rexp (-(↑c * t))
  · rw [sum_const, card_range, abs_neg, Nat.abs_cast, abs_zero, nsmul_eq_mul]; /-> ⊢ rexp (-(↑c * t)) * ((1 + ↑c) ^ 2 + 0) * (↑3 * ((1 + L) ^ 2 * …)) = … -/ ring

lemma pow_le_exp {x y : ℝ} (h : |x| ≤ y) (n : ℕ) : |x ^ n| ≤ exp (n * log y) := by
  rw [abs_pow, exp_nat_mul]; gcongr; /-> ⊢ |x| ≤ rexp (log y) -/ exact h.trans (le_exp_log y)

lemma cell {s : ℕ → ℝ} {t : ℝ} {n : ℕ} (hn : 0 < n) (h0 : s 0 ≤ t) (h1 : t ≤ s n) : ∃ i < n, s i ≤ t ∧ t ≤ s (i + 1) := by
  induction n, hn using Nat.le_induction with
  | base => exact ⟨0, one_pos, h0, h1⟩
  | succ n _ ih =>
    rcases le_total t (s n) with h | h
    · obtain ⟨i, hi, k⟩ := ih h; exact ⟨i, by omega, k⟩
    · exact ⟨n, by omega, h, h1⟩

lemma angle_cell {G : ℕ} (hG : 0 < G) (θ : ℝ) :
    ∃ i < G, ∀ m : ℕ, |cos (m * θ) - cos (m * (i * (π / G)))| ≤ m * (π / G) := by
  obtain ⟨i, hi, h1, h2⟩ := cell (s := fun i => i * (π / G)) (t := arccos (cos θ)) hG (by simp [arccos_nonneg])
    ((arccos_le_pi _).trans_eq (by field_simp))
  --> i : ℕ;  hi : i < G;  h1 : ↑i * (π / ↑G) ≤ arccos (cos θ);  h2 : arccos (cos θ) ≤ ↑(i + 1) * (π / ↑G)
  refine ⟨i, hi, fun m => ?_⟩
  --> m : ℕ
  have e := Polynomial.Chebyshev.T_real_cos (arccos (cos θ)) m
  --> e : Polynomial.eval (cos (arccos (cos θ))) (Polynomial.Chebyshev.T ℝ ↑m) = cos (↑↑m * arccos (cos θ))
  rw [cos_arccos (neg_one_le_cos θ) (cos_le_one θ), Polynomial.Chebyshev.T_real_cos, Int.cast_natCast] at e
  --> e : cos (↑m * θ) = cos (↑m * arccos (cos θ))
  rw [e]
  --> ⊢ |cos (↑m * arccos (cos θ)) - cos (↑m * (↑i * (π / ↑G)))| ≤ ↑m * (π / ↑G)
  refine (abs_cos_sub_cos_le _ _).trans ?_
  --> ⊢ |↑m * arccos (cos θ) - ↑m * (↑i * (π / ↑G))| ≤ ↑m * (π / ↑G)
  rw [← mul_sub, abs_mul, Nat.abs_cast, abs_of_nonneg (sub_nonneg.2 h1)]
  --> ⊢ ↑m * (arccos (cos θ) - ↑i * (π / ↑G)) ≤ ↑m * (π / ↑G)
  push_cast at h2
  --> h2 : arccos (cos θ) ≤ (↑i + 1) * (π / ↑G)
  gcongr; /-> ⊢ arccos (cos θ) - ↑i * (π / ↑G) ≤ π / ↑G -/ linarith

lemma sum_extend {g : ℕ → ℝ} {a b : ℕ} (h : a ≤ b) (z : ∀ i, a ≤ i → i < b → g i = 0) :
    ∑ i ∈ range a, g i = ∑ i ∈ range b, g i :=
  sum_subset (range_subset_range.2 h) fun i x y => z i (by simpa using y) (mem_range.1 x)

lemma blocks (g : ℕ → ℝ) (K n : ℕ) : ∑ b ∈ range n, ∑ i ∈ range K, g (K * b + i) = ∑ i ∈ range (K * n), g i := by
  induction n with
  | zero => simp
  | succ n ih => rw [sum_range_succ, ih, mul_add_one, sum_range_add]

def sev (L : ℕ) (g : ℕ → ℝ) : ℝ := ∑ u ∈ range ((L + 6) / 7), ∑ v ∈ range (min 7 (L - 7 * u)), g (7 * u + v)

lemma sevens (g : ℕ → ℝ) (L : ℕ) : sev L g = ∑ i ∈ range L, g i := by
  have : ∀ n, ∑ u ∈ range n, ∑ v ∈ range (min 7 (L - 7 * u)), g (7 * u + v) = ∑ i ∈ range (min (7 * n) L), g i := by
    intro n
    --> n : ℕ
    induction n with
    --> ⊢ ∑ u ∈ range 0, ∑ v ∈ range (min 7 (L - 7 * u)), g (7 * u + v) = ∑ i ∈ range (min (7 * 0) L), g i
    | zero => simp
    | succ n ih =>
      --> ih : ∑ u ∈ range n, ∑ v ∈ range (min 7 (L - 7 * u)), g (7 * u + v) = ∑ i ∈ range (min (7 * n) L), g i
      --> ⊢ ∑ u ∈ range (n + 1), ∑ v ∈ range (min 7 (L - 7 * u)), g (7 * u + v) = ∑ i ∈ range (min (7 * (n + 1)) L), g i
      rw [sum_range_succ, ih, show min (7 * (n + 1)) L = min (7 * n) L + min 7 (L - 7 * n) by omega, sum_range_add]
      --> ⊢ ∑ i ∈ range (min (7 * n) L), g i + ∑ v ∈ range (min 7 (L - 7 * n)), g (7 * n + v) = ∑ x ∈ range (min (7 * n) L), g x + ∑ x ∈ range (min 7 (L - 7 * n)), g (min (7 * n) L + x)
      exact congrArg _ (sum_congr rfl fun i hi => congrArg g (by have := mem_range.1 hi; /-> i : ℕ;  hi : i ∈ range (min 7 (L - 7 * n));  this : i < min 7 (L - 7 * n)  ⊢ 7 * n + i = min (7 * n) L + i -/ omega))
  rw [sev, this, min_eq_right (by omega)]

end Barta
end

/-! ## Removing the residuals of the high modes

In the high modes the centrifugal term dominates, so the equation for a correction can be solved by contraction, and
the correction is bounded by any supersolution. So a high mode's residual barely reaches the low modes. -/

noncomputable section
namespace Barta
open MeasureTheory Real Set Filter Topology BoundedContinuousFunction

def past (L : ℝ) (h : ℝ → ℝ) (s : ℝ) : ℝ := ∫ x in Iic s, exp (L * x) * h x

/-- The bounded solution of −u'' + L² u = h that vanishes at `T`. -/
def green (L T : ℝ) (h : ℝ → ℝ) (t : ℝ) : ℝ := exp (L * t) * ∫ s in t..T, exp (-L * s) ^ 2 * past L h s

section
variable {L C : ℝ} {h : ℝ → ℝ} (hL : 0 < L) (hc : Continuous h) (hb : ∀ t, |h t| ≤ C)
include hL hc hb

lemma past_int (s : ℝ) : IntegrableOn (fun x => exp (L * x) * h x) (Iic s) :=
  (integrableOn_exp_mul_Iic hL s).mul_bdd hc.aestronglyMeasurable (.of_forall hb)

lemma past_deriv (s : ℝ) : HasDerivAt (past L h) (exp (L * s) * h s) s := by
  have : past L h = fun s => past L h 0 + ∫ x in 0..s, exp (L * x) * h x := by
    ext s; rw [← intervalIntegral.integral_Iic_sub_Iic (past_int hL hc hb 0) (past_int hL hc hb s), past, past]; /-> ⊢ ∫ (x : ℝ) in Iic s, rexp (L * x) * h x = (∫ (x : ℝ) in Iic 0, rexp (L * x) * h x) + (∫ (x : ℝ) in Iic s, rexp (L * x) * h x ∂volume - ∫ (x : ℝ) in Iic 0, rexp (L * x) * h x ∂volume) -/ ring
  rw [this]
  --> ⊢ HasDerivAt (fun s => past L h 0 + ∫ (x : ℝ) in 0..s, rexp (L * x) * h x) (rexp (L * s) * h s) s
  exact (Continuous.integral_hasStrictDerivAt (f := fun x => exp (L * x) * h x) (by fun_prop) 0 s).hasDerivAt.const_add _

lemma past_cont : Continuous fun s => exp (-L * s) ^ 2 * past L h s :=
  Continuous.mul (by fun_prop) (continuous_iff_continuousAt.2 fun s => (past_deriv hL hc hb s).continuousAt)

lemma green_jet (T : ℝ) : ∃ u1, Jet (green L T h) u1 fun t => L ^ 2 * green L T h t - h t := by
  have e := fun (c t : ℝ) => (hasDerivAt_const_mul (x := t) c).exp
  --> e : ∀ (c t : ℝ), HasDerivAt (fun x => rexp (c * x)) (rexp (c * t) * c) t
  have c := past_cont hL hc hb
  --> c : Continuous fun s => rexp (-L * s) ^ 2 * past L h s
  have d : ∀ t, HasDerivAt (green L T h) (L * green L T h t - exp (-L * t) * past L h t) t := fun t =>
    ((e L t).fun_mul (intervalIntegral.integral_hasDerivAt_left (c.intervalIntegrable t T)
      (c.stronglyMeasurableAtFilter _ _) c.continuousAt)).congr_deriv (by
        --> t : ℝ
        --> ⊢ (rexp (L * t) * L * ∫ (x : ℝ) in t..T, rexp (-L * x) ^ 2 * past L h x) + rexp (L * t) * -(rexp (-L * t) ^ 2 * past L h t) = L * green L T h t - rexp (-L * t) * past L h t
        rw [green]; generalize (∫ s in t..T, exp (-L * s) ^ 2 * past L h s) = y
        --> y : ℝ  ⊢ rexp (L * t) * L * y + … = L * (rexp (L * t) * y) - rexp (-L * t) * past L h t
        rw [neg_mul, exp_neg]; field_simp; /-> ⊢ L * rexp (L * t) ^ 2 * y + -past L h t = L * rexp (L * t) ^ 2 * y - past L h t -/ ring)
  exact ⟨_, d, fun t => (((d t).const_mul L).fun_sub ((e (-L) t).fun_mul (past_deriv hL hc hb t))).congr_deriv
    (by rw [neg_mul, exp_neg]; field_simp; /-> t : ℝ  ⊢ L * (L * green L T h t * rexp (L * t) - past L h t) - (-(L * past L h t) + rexp (L * t) * h t) = rexp (L * t) * (L ^ 2 * green L T h t - h t) -/ ring),
    (continuous_const.mul (continuous_iff_continuousAt.2 fun t => (d t).continuousAt)).sub hc⟩

lemma green_sub {k : ℝ → ℝ} {D : ℝ} (kc : Continuous k) (kb : ∀ t, |k t| ≤ D) (T t : ℝ) :
    green L T h t - green L T k t = green L T (fun t => h t - k t) t := by
  rw [green, green, ← mul_sub, ← intervalIntegral.integral_sub ((past_cont hL hc hb).intervalIntegrable _ _)
    ((past_cont hL kc kb).intervalIntegrable _ _)]
  --> ⊢ rexp (L * t) * ∫ (x : ℝ) in t..T, rexp (-L * x) ^ 2 * past L h x - rexp (-L * x) ^ 2 * past L k x = green L T (fun t => h t - k t) t
  simp only [green, past, mul_sub, integral_sub (past_int hL hc hb _) (past_int hL kc kb _)]

omit hc in
lemma green_le {T t : ℝ} (ht : t ≤ T) : |green L T h t| ≤ C / L ^ 2 := by
  have C0 := (abs_nonneg _).trans (hb 0)
  --> C0 : 0 ≤ C
  have k1 : ∀ s, |past L h s| ≤ exp (L * s) / L * C := fun s => by
    --> s : ℝ  ⊢ |past L h s| ≤ rexp (L * s) / L * C
    rw [← integral_exp_mul_Iic hL, ← integral_mul_const, ← Real.norm_eq_abs]
    --> ⊢ ‖past L h s‖ ≤ ∫ (a : ℝ) in Iic s, rexp (L * a) * C
    exact norm_integral_le_of_norm_le ((integrableOn_exp_mul_Iic hL s).mul_const C) (.of_forall fun x => by
      --> x : ℝ  ⊢ ‖rexp (L * x) * h x‖ ≤ rexp (L * x) * C
      rw [Real.norm_eq_abs, abs_mul, abs_exp]; gcongr; /-> ⊢ |h x| ≤ C -/ exact hb x)
  have k2 : ‖∫ s in t..T, exp (-L * s) ^ 2 * past L h s‖ ≤ ∫ s in t..T, exp (-L * s) * -L * (-C / L ^ 2) :=
    intervalIntegral.norm_integral_le_of_norm_le ht (.of_forall fun s _ => by
      --> s : ℝ;  x✝ : s ∈ Ioc t T  ⊢ ‖rexp (-L * s) ^ 2 * past L h s‖ ≤ rexp (-L * s) * -L * (-C / L ^ 2)
      rw [Real.norm_eq_abs, abs_mul, abs_sq]
      --> ⊢ rexp (-L * s) ^ 2 * |past L h s| ≤ rexp (-L * s) * -L * (-C / L ^ 2)
      exact (mul_le_mul_of_nonneg_left (k1 s) (sq_nonneg _)).trans_eq (by rw [neg_mul, exp_neg]; /-> ⊢ (rexp (L * s))⁻¹ ^ 2 * (rexp (L * s) / L * C) = (rexp (L * s))⁻¹ * -L * (-C / L ^ 2) -/ field_simp))
      (Continuous.intervalIntegrable (by fun_prop) _ _)
  rw [intervalIntegral.integral_eq_sub_of_hasDerivAt (fun s _ => (hasDerivAt_const_mul (x := s) (-L)).exp.mul_const (-C / L ^ 2))
    (Continuous.intervalIntegrable (by fun_prop) _ _), Real.norm_eq_abs, neg_div] at k2
  --> k2 : |…| ≤ rexp (-L * T) * -(C / L ^ 2) - rexp (-L * t) * -(C / L ^ 2)
  rw [green, abs_mul, abs_exp, ← le_inv_mul_iff₀ (exp_pos _), ← exp_neg, ← neg_mul]
  --> ⊢ |∫ (s : ℝ) in t..T, rexp (-L * s) ^ 2 * past L h s| ≤ rexp (-L * t) * (C / L ^ 2)
  linarith [show 0 ≤ exp (-L * T) * (C / L ^ 2) by positivity]

end

def pot (κ : ℝ) (m : ℕ) (t : ℝ) : ℝ := m ^ 2 - attraction * exp t + κ ^ 2 * exp t ^ 2

/-- `u` has only the modes from `m0` to before `K`, and cancels the residual `f` in them. -/
structure Cancels (κ T : ℝ) (m0 K : ℕ) (f u u1 u2 : ℕ → ℝ → ℝ) : Prop where
  jet : ∀ m, Jet (u m) (u1 m) (u2 m)
  off : ∀ m ∉ Ico m0 K, ∀ t, u m t = 0 ∧ u2 m t = 0
  rim : ∀ m, u m T = 0
  bdd : ∃ C, ∀ m, ∀ t ≤ T, |u m t| ≤ C
  ode : ∀ m ∈ Ico m0 K, ∀ t ≤ T, u2 m t = pot κ m t * u m t + exp t * ((u (m - 1) t + u (m + 1) t) / 2) + f m t

variable {κ T : ℝ} {m0 K : ℕ} {f u u1 u2 : ℕ → ℝ → ℝ}

lemma exists_cancels (hV : ∀ m, m0 ≤ m → ∀ t, exp t + 2 ≤ pot κ m t) (fc : ∀ m, Continuous (f m)) {C : ℝ}
    (fb : ∀ m, m0 ≤ m → ∀ t ≤ T, |f m t| ≤ C) (K : ℕ) : ∃ u u1 u2, Cancels κ T m0 K f u u1 u2 := by
  obtain ⟨L, L1, hL⟩ := ((eventually_ge_atTop 1).and ((tendsto_pow_atTop two_ne_zero).eventually_ge_atTop
    (K ^ 2 + |attraction| * exp T + κ ^ 2 * exp T ^ 2))).exists
  --> L : ℝ;  L1 : 1 ≤ L;  hL : ↑K ^ 2 + |attraction| * rexp T + κ ^ 2 * rexp T ^ 2 ≤ L ^ 2
  have L0 : 0 < L := by linarith
  let A : (ℕ × ℝ →ᵇ ℝ) → ℕ → ℝ → ℝ := fun δ m s => (L ^ 2 - pot κ m s) * δ (m, s) - exp s * ((δ (m - 1, s) + δ (m + 1, s)) / 2)
  have hA : ∀ δ, ∀ m ∈ Ico m0 K, ∀ s ≤ T, |A δ m s| ≤ (L ^ 2 - 1) * ‖δ‖ := by
    intro δ m hm s hs
    --> δ : ℕ × ℝ →ᵇ ℝ;  m : ℕ;  hm : m ∈ Ico m0 K;  s : ℝ;  hs : s ≤ T
    have b : ∀ p, |δ p| ≤ ‖δ‖ := δ.norm_coe_le_norm
    have k : pot κ m s ≤ L ^ 2 := le_trans (by
      --> ⊢ pot κ m s ≤ ↑K ^ 2 + |attraction| * rexp T + κ ^ 2 * rexp T ^ 2
      rw [pot, sub_eq_add_neg, ← neg_mul]; gcongr; exacts [hm.2.le, neg_le_abs _]) hL
    have k := sub_nonneg.2 k
    --> k : 0 ≤ L ^ 2 - pot κ m s
    calc _ ≤ (L ^ 2 - pot κ m s) * ‖δ‖ + exp s * ((‖δ‖ + ‖δ‖) / 2) := (abs_sub _ _).trans (by
          --> ⊢ |(L ^ 2 - pot κ m s) * δ (m, s)| + |rexp s * ((δ (m - 1, s) + δ (m + 1, s)) / 2)| ≤ (L ^ 2 - pot κ m s) * ‖δ‖ + rexp s * ((‖δ‖ + ‖δ‖) / 2)
          rw [abs_mul, abs_mul, abs_exp, abs_div, abs_two, abs_of_nonneg k]; gcongr ?_ * ?_ + _ * (?_ / _)
          --> ⊢ |δ (m, s)| ≤ ‖δ‖
          exacts [b _, (abs_add_le _ _).trans (add_le_add (b _) (b _))])
      _ ≤ _ := by nlinarith [hV m hm.1 s, norm_nonneg δ]
  let h := fun δ m t => A δ m (min t T) - f m (min t T)
  have hc : ∀ δ m, Continuous (h δ m) := fun δ m => by simp only [h, A, pot]; /-> δ : ℕ × ℝ →ᵇ ℝ;  m : ℕ  ⊢ Continuous fun t => (L ^ 2 - (↑m ^ 2 - attraction * rexp (min t T) + κ ^ 2 * rexp (min t T) ^ 2)) * δ (m, min t T) - rexp (min t T) * ((δ (m - 1, min t T) + δ (m + 1, min t T)) / 2) - f m (min t T) -/ fun_prop
  have hb : ∀ δ, ∀ m ∈ Ico m0 K, ∀ t, |h δ m t| ≤ (L ^ 2 - 1) * ‖δ‖ + C := fun δ m hm t =>
    (abs_sub _ _).trans (add_le_add (hA δ m hm _ (min_le_right _ _)) (fb m hm.1 _ (min_le_right _ _)))
  let U := fun δ m t => if m ∈ Ico m0 K then green L T (h δ m) t else 0
  have jet : ∀ δ m, ∃ u1, Jet (U δ m) u1 fun t => if m ∈ Ico m0 K then L ^ 2 * U δ m t - h δ m t else 0 := fun δ m => by
    --> δ : ℕ × ℝ →ᵇ ℝ;  m : ℕ
    --> ⊢ ∃ u1, Jet (U δ m) u1 fun t => if m ∈ Ico m0 K then L ^ 2 * U δ m t - h δ m t else 0
    by_cases hm : m ∈ Ico m0 K <;> simp only [U, hm, if_true, if_false]
    --> hm : m ∈ Ico m0 K
    --> ⊢ ∃ u1, Jet (fun t => green L T (h δ m) t) u1 fun t => L ^ 2 * green L T (h δ m) t - h δ m t
    exacts [green_jet L0 (hc δ m) (hb δ m hm) T, ⟨_, fun t => hasDerivAt_const t _, fun t => hasDerivAt_const t _, continuous_const⟩]
  choose U1 jet using jet
  --> U1 : (ℕ × ℝ →ᵇ ℝ) → ℕ → ℝ → ℝ;  jet : ∀ (δ : ℕ × ℝ →ᵇ ℝ) (m : ℕ), Jet (U δ m) (U1 δ m) …
  let Φ : (ℕ × ℝ →ᵇ ℝ) → ℕ × ℝ →ᵇ ℝ := fun δ => ofNormedAddCommGroup (fun p => U δ p.1 (min p.2 T))
    (continuous_prod_of_discrete_left.2 fun m => (jet δ m).c0.comp (continuous_id.min continuous_const))
    |((L ^ 2 - 1) * ‖δ‖ + C) / L ^ 2| fun p => by
      --> δ : ℕ × ℝ →ᵇ ℝ;  p : ℕ × ℝ  ⊢ ‖U δ p.1 (min p.2 T)‖ ≤ |((L ^ 2 - 1) * ‖δ‖ + C) / L ^ 2|
      simp only [U]; split_ifs with hm
      --> hm : p.1 ∈ Ico m0 K  ⊢ ‖green L T (h δ p.1) (min p.2 T)‖ ≤ |((L ^ 2 - 1) * ‖δ‖ + C) / L ^ 2|
      exacts [(green_le L0 (hb δ _ hm) (min_le_right _ _)).trans (le_abs_self _), by simp]
  have q0 : 0 ≤ (L ^ 2 - 1) / L ^ 2 := div_nonneg (by nlinarith) (sq_nonneg L)
  have con : ContractingWith (NNReal.mk _ q0) Φ := by
    refine ⟨(div_lt_one (by positivity)).2 (sub_one_lt (L ^ 2)), .of_dist_le_mul fun δ ε =>
      (dist_le (by positivity)).2 fun p => ?_⟩
    --> δ ε : ℕ × ℝ →ᵇ ℝ;  p : ℕ × ℝ
    --> ⊢ dist ((Φ δ) p) ((Φ ε) p) ≤ ↑(NNReal.mk ((L ^ 2 - 1) / L ^ 2) q0) * dist δ ε
    change |U δ p.1 (min p.2 T) - U ε p.1 (min p.2 T)| ≤ (L ^ 2 - 1) / L ^ 2 * _
    --> ⊢ |U δ p.1 (min p.2 T) - U ε p.1 (min p.2 T)| ≤ (L ^ 2 - 1) / L ^ 2 * dist δ ε
    simp only [U]; split_ifs with hm
    --> hm : p.1 ∈ Ico m0 K
    --> ⊢ |green L T (h δ p.1) (min p.2 T) - green L T (h ε p.1) (min p.2 T)| ≤ (L ^ 2 - 1) / L ^ 2 * dist δ ε
    · rw [green_sub L0 (hc δ _) (hb δ _ hm) (hc ε _) (hb ε _ hm), div_mul_eq_mul_div, dist_eq_norm]
      --> ⊢ |green L T (fun t => h δ p.1 t - h ε p.1 t) (min p.2 T)| ≤ (L ^ 2 - 1) * ‖δ - ε‖ / L ^ 2
      exact green_le L0 (fun t => le_of_eq_of_le (congrArg _ (by simp only [h, A, coe_sub, Pi.sub_apply]; /-> t : ℝ  ⊢ (long) -/ ring))
        (hA (δ - ε) _ hm _ (min_le_right t T))) (min_le_right _ _)
    --> hm : p.1 ∉ Ico m0 K  ⊢ |0 - 0| ≤ (L ^ 2 - 1) / L ^ 2 * dist δ ε
    · simpa using mul_nonneg q0 dist_nonneg
  --> con : ContractingWith (NNReal.mk ((L ^ 2 - 1) / L ^ 2) q0) Φ
  obtain ⟨δ, fix⟩ : ∃ δ, Φ δ = δ := ⟨_, con.fixedPoint_isFixedPt⟩
  have e : ∀ m, ∀ t ≤ T, U δ m t = δ (m, t) := fun m t ht => by
    --> m : ℕ;  t : ℝ;  ht : t ≤ T  ⊢ U δ m t = δ (m, t)
    have : U δ m (min t T) = δ (m, t) := DFunLike.congr_fun fix (m, t)
    rwa [min_eq_left ht] at this
  refine ⟨_, _, _, jet δ, fun m hm t => ⟨if_neg hm, if_neg hm⟩, fun m => by simp [U, green],
    ⟨‖δ‖, fun m t ht => e m t ht ▸ δ.norm_coe_le_norm _⟩, fun m hm t ht => ?_⟩
  --> m : ℕ;  hm : m ∈ Ico m0 K;  t : ℝ;  ht : t ≤ T
  --> ⊢ (if m ∈ Ico m0 K then L ^ 2 * U δ m t - h δ m t else 0) = pot κ m t * U δ m t + rexp t * ((U δ (m - 1) t + U δ (m + 1) t) / 2) + f m t
  simp only [if_pos hm, e _ t ht, h, A, min_eq_left ht]; /-> ⊢ L ^ 2 * δ (m, t) - ((L ^ 2 - pot κ m t) * δ (m, t) - rexp t * ((δ (m - 1, t) + δ (m + 1, t)) / 2) - f m t) = pot κ m t * δ (m, t) + rexp t * ((δ (m - 1, t) + δ (m + 1, t)) / 2) + f m t -/ ring

/-- `S` is a supersolution for residuals as large as itself. -/
structure Super (κ : ℝ) (m0 : ℕ) (S S1 S2 : ℕ → ℝ → ℝ) : Prop where
  jet : ∀ m, Jet (S m) (S1 m) (S2 m)
  nonneg : ∀ m t, 0 ≤ S m t
  le : ∀ m, m0 ≤ m → ∀ t, S m t + exp t * ((S (m - 1) t + S (m + 1) t) / 2) + S2 m t ≤ pot κ m t * S m t

lemma Cancels.le (h : Cancels κ T m0 K f u u1 u2) (hV : ∀ m, m0 ≤ m → ∀ t, exp t + 2 ≤ pot κ m t) {S S1 S2 : ℕ → ℝ → ℝ}
    (hS : Super κ m0 S S1 S2) (hf : ∀ m, m0 ≤ m → ∀ t ≤ T, |f m t| ≤ S m t) (n : ℕ) {t : ℝ} (ht : t ≤ T) : |u n t| ≤ S n t := by
  by_contra! bad
  --> bad : S n t < |u n t|  ⊢ False
  obtain ⟨μ, hμ, bad⟩ := exists_pos_mul_lt (sub_pos.2 bad) (exp (-t))
  --> μ : ℝ;  hμ : 0 < μ;  bad : rexp (-t) * μ < |u n t| - S n t
  obtain ⟨C, hC⟩ := h.bdd
  --> C : ℝ;  hC : ∀ (m : ℕ), ∀ t ≤ T, |u m t| ≤ C
  let z : ℕ × ℝ → ℝ := fun p => |u p.1 p.2| - S p.1 p.2 - exp (-p.2) * μ
  obtain ⟨a, ha⟩ := eventually_atBot.1 (((tendsto_exp_atTop.comp tendsto_neg_atBot_atTop).atTop_mul_const hμ).eventually_ge_atTop C)
  --> a : ℝ;  ha : ∀ b ≤ a, C ≤ (rexp ∘ Neg.neg) b * μ
  have inside : ∀ m, ∀ t ≤ T, 0 < z (m, t) → m ∈ Ico m0 K ∧ t ∈ Ioo a T := by
    intro m t ht (hz : 0 < |u m t| - S m t - exp (-t) * μ)
    --> ht✝ : t✝ ≤ T;  bad✝ : S n t✝ < |u n t✝|;  bad : rexp (-t✝) * μ < |u n t✝| - S n t✝;  m : ℕ
    --> hz : 0 < |u m t| - S m t - rexp (-t) * μ
    have ne : u m t ≠ 0 := fun e => by rw [e, abs_zero] at hz; /-> hz : 0 < 0 - S m t - rexp (-t) * μ;  e : u m t = 0  ⊢ False -/ linarith [hS.nonneg m t, mul_pos (exp_pos (-t)) hμ]
    exact ⟨by_contra fun k => ne (h.off m k t).1,
      lt_of_not_ge fun k => by linarith [hS.nonneg m t, hC m t ht, show C ≤ exp (-t) * μ from ha t k],
      ht.lt_of_ne fun e => ne (e ▸ h.rim m)⟩
  have mem : ∀ m, ∀ t ≤ T, 0 < z (m, t) → (m, t) ∈ Ico m0 K ×ˢ Icc a T := fun m t ht hz =>
    ⟨(inside m t ht hz).1, Ioo_subset_Icc_self (inside m t ht hz).2⟩
  have z0 : 0 < z (n, t) := sub_pos.2 bad
  obtain ⟨⟨m, s⟩, hs, top⟩ := ((finite_Ico m0 K).isCompact.prod isCompact_Icc).exists_isMaxOn ⟨_, mem n t ht z0⟩
    (f := z) (continuous_prod_of_discrete_left.2 fun m => ((h.jet m).c0.abs.sub (hS.jet m).c0).sub (by fun_prop)).continuousOn
  --> m : ℕ;  s : ℝ;  hs : (m, s) ∈ Ico m0 K ×ˢ Icc a T;  top : IsMaxOn z (Ico m0 K ×ˢ Icc a T) (m, s)
  replace z0 : 0 < z (m, s) := z0.trans_le (top (mem n t ht z0))
  replace top : ∀ n, ∀ t ≤ T, |u n t| - S n t - exp (-t) * μ ≤ z (m, s) := fun n t ht =>
    (le_or_gt (z (n, t)) 0).elim (·.trans z0.le) fun k => top (mem n t ht k)
  obtain ⟨hm, hs⟩ := inside m s hs.2.2 z0
  --> hm : m ∈ Ico m0 K;  hs : s ∈ Ioo a T
  obtain ⟨σ, hσ, le⟩ : ∃ σ, σ * u m s = |u m s| ∧ ∀ y, σ * y ≤ |y| :=
    (abs_choice (u m s)).elim (fun e => ⟨1, by simp [e], by simp [le_abs_self]⟩) fun e => ⟨-1, by simp [e], by simp [neg_le_abs]⟩
  have ez : z (m, s) = σ * u m s - S m s - exp (-s) * μ := by rw [hσ]
  have e := fun t : ℝ => (hasDerivAt_neg' t).exp
  --> e : ∀ (t : ℝ), HasDerivAt (fun x => rexp (-x)) (rexp (-t) * -1) t
  have second := second_nonneg (g := fun t => S m t + exp (-t) * μ - σ * u m t) (x := s)
    (by filter_upwards [eventually_le_nhds hs.2] with t ht; /-> ht✝ : t✝ ≤ T;  bad✝ : S n t✝ < |u n t✝|;  bad : rexp (-t✝) * μ < |u n t✝| - S n t✝  ⊢ S m s + rexp (-s) * μ - σ * u m s ≤ S m t + rexp (-t) * μ - σ * u m t -/ linarith [top m t ht, le (u m t)])
    (fun t => (((hS.jet m).d1 t).fun_add ((e t).mul_const μ)).fun_sub (((h.jet m).d1 t).const_mul σ))
    ((((hS.jet m).d2 s).fun_add (((e s).mul_const (-1)).mul_const μ)).fun_sub (((h.jet m).d2 s).const_mul σ))
  --> second : 0 ≤ S2 m s + rexp (-s) * -1 * -1 * μ - σ * u2 m s
  rw [h.ode m hm s hs.2.le] at second
  --> second : 0 ≤ S2 m s + rexp (-s) * -1 * -1 * μ - σ * (pot κ m s * u m s + rexp s * ((u (m - 1) s + u (m + 1) s) / 2) + f m s)
  have nb : ∀ n, exp s * (σ * -u n s - S n s - exp (-s) * μ) ≤ exp s * z (m, s) := fun n =>
    mul_le_mul_of_nonneg_left (by linarith [top n s hs.2.le, le (-u n s), abs_neg (u n s)]) (exp_pos s).le
  have p := mul_pos (exp_pos (-s)) hμ
  --> p : 0 < rexp (-s) * μ
  have v := mul_le_mul_of_nonneg_right (hV m hm.1 s) (add_pos z0 p).le
  --> v : (rexp s + 2) * (z (m, s) + rexp (-s) * μ) ≤ pot κ m s * (z (m, s) + rexp (-s) * μ)
  rw [ez] at nb v z0
  --> z0 : 0 < σ * u m s - S m s - rexp (-s) * μ
  --> nb : ∀ (n : ℕ), rexp s * (σ * -u n s - S n s - rexp (-s) * μ) ≤ rexp s * (σ * u m s - S m s - rexp (-s) * μ)
  --> v : (rexp s + 2) * (σ * u m s - S m s - rexp (-s) * μ + rexp (-s) * μ) ≤ pot κ m s * (σ * u m s - S m s - rexp (-s) * μ + rexp (-s) * μ)
  linarith [nb (m - 1), nb (m + 1), hS.le m hm.1 s, hf m hm.1 s hs.2.le, le (-f m s), abs_neg (f m s)]

lemma Jet.deriv_le {g g1 g2 : ℝ → ℝ} (h : Jet g g1 g2) {t a b : ℝ} (ha : ∀ s ≤ t, |g s| ≤ a) (hb : ∀ s ≤ t, |g2 s| ≤ b) :
    |g1 t| ≤ 2 * a + b := by
  obtain ⟨s, hs, e⟩ := exists_hasDerivAt_eq_slope g g1 (sub_one_lt t) h.c0.continuousOn fun s _ => h.d1 s
  --> s : ℝ;  hs : s ∈ Ioo (t - 1) t;  e : g1 s = (g t - g (t - 1)) / (t - (t - 1))
  have k := norm_image_sub_le_of_norm_deriv_le_segment' (f := g1) (a := s) (b := t) (fun s _ => (h.d2 s).hasDerivWithinAt)
    (fun s hs => hb s hs.2.le) t ⟨hs.2.le, le_rfl⟩
  --> k : ‖g1 t - g1 s‖ ≤ b * (t - s)
  have k := k.trans (mul_le_of_le_one_right ((abs_nonneg _).trans (hb t le_rfl)) (by linarith [hs.1]))
  --> k : ‖g1 t - g1 s‖ ≤ b
  rw [e, sub_sub_cancel, div_one, Real.norm_eq_abs] at k
  --> k : |g1 t - (g t - g (t - 1))| ≤ b
  linarith [abs_sub_abs_le_abs_sub (g1 t) (g t - g (t - 1)), abs_sub (g t) (g (t - 1)), ha t le_rfl, ha (t - 1) (by linarith)]

theorem enclose_modes {ε σ A β η far c Λ δ : ℝ} {M : ℕ} {S S1 S2 : ℕ → ℝ → ℝ} (H : Constants κ ε σ A β η far c T)
    (hΛ : 0 < Λ) (hm0 : (1 + |attraction| + 2) ^ 2 / (4 * κ ^ 2) + 3 ≤ (m0 : ℝ) ^ 2) (hΛc : 2 * Λ * far ≤ c)
    (hS : Super κ m0 S S1 S2) (hS0 : ∀ t, S m0 t ≤ ε * η / 2 * exp (t + β * exp t))
    (jet : ∀ m, Jet (u m) (u1 m) (u2 m)) (off : ∀ m, M ≤ m → ∀ t, u m t = 0 ∧ u1 m t = 0 ∧ u2 m t = 0)
    (res : ∀ t ≤ T, ∀ m ≤ M, |modeDefect κ t (u · t) (u2 · t) m| ≤ if m < m0 then
      ε * (A * σ ^ 2 / 2 * exp (σ * t) + η * exp t ^ 2 * exp (β * exp t)) / (2 * m0) else min (Λ * exp t / 4 ^ m) (S m t))
    (pos : ∀ t ≤ T, ∀ θ, W (-κ ^ 2) t θ < 7 → 2 * c ≤ syn M (u · t) θ)
    (rim : ∃ w, (∀ θ, |syn M (u · T) θ| ≤ w ∧ |syn M (u1 · T) θ| ≤ w) ∧
      w + 2 * Λ * exp T * (5 + (1 + |attraction| + 2) * exp T + κ ^ 2 * exp T ^ 2) < ε * (η * exp T ^ 2 * exp (β * exp T)))
    (flat : ∀ e > 0, ∀ᶠ t in atBot, ∀ θ, syn M (u1 · t) θ ≤ e) (bdd : ∃ C, ∀ᶠ t in atBot, ∀ θ, syn M (u · t) θ ≤ C)
    (hδ : δ = 4 * ε * (6 + (1 + |attraction|) ^ 2 / (4 * κ ^ 2)) / c) : Claim (-κ ^ 2 - δ) ∧ ¬Claim (-κ ^ 2 + δ) := by
  obtain ⟨hσ, -, hA, hβ, hβκ, hη, -, hc, hε, -⟩ := id H
  --> hσ : 0 < σ;  hA : 0 < A;  hβ : 0 < β;  hβκ : β ≤ κ;  hη : 0 < η;  hc : 0 < c;  hε : 0 < ε
  have hκ := hβ.trans_le hβκ
  --> hκ : 0 < κ
  have m1 : 0 < m0 := Nat.pos_of_ne_zero fun e => by
    --> e : m0 = 0  ⊢ False
    rw [e] at hm0; /-> hm0 : (1 + |attraction| + 2) ^ 2 / (4 * κ ^ 2) + 3 ≤ ↑0 ^ 2 -/ exact hm0.not_gt (by rw [Nat.cast_zero, zero_pow two_ne_zero]; /-> ⊢ 0 < (1 + |attraction| + 2) ^ 2 / (4 * κ ^ 2) + 3 -/ positivity)
  have hV' : ∀ m, m0 ≤ m → ∀ t, 3 * exp t + 3 ≤ pot κ m t := fun m hm t => by
    --> m : ℕ;  hm : m0 ≤ m;  t : ℝ  ⊢ 3 * rexp t + 3 ≤ pot κ m t
    have k1 : (m0 : ℝ) ^ 2 ≤ m ^ 2 := by gcongr
    have k2 := mul_le_mul_of_nonneg_right (le_abs_self attraction) (exp_pos t).le
    --> k2 : attraction * rexp t ≤ |attraction| * rexp t
    have k3 : (1 + |attraction| + 2) ^ 2 / (4 * κ ^ 2) - (1 + |attraction| + 2) * exp t + κ ^ 2 * exp t ^ 2 =
      ((1 + |attraction| + 2) / (2 * κ) - κ * exp t) ^ 2 := by field_simp; /-> ⊢ 2 ^ 2 * ((1 + |attraction| + 2) * (1 + |attraction| + 2 - 4 * κ ^ 2 * rexp t) + 4 * κ ^ 4 * rexp t ^ 2) = 4 * (1 + |attraction| + 2 - 2 * κ ^ 2 * rexp t) ^ 2 -/ ring
    unfold pot; /-> ⊢ 3 * rexp t + 3 ≤ ↑m ^ 2 - attraction * rexp t + κ ^ 2 * rexp t ^ 2 -/ linarith only [hm0, k1, k2, k3, sq_nonneg ((1 + |attraction| + 2) / (2 * κ) - κ * exp t)]
  have hV : ∀ m, m0 ≤ m → ∀ t, exp t + 2 ≤ pot κ m t := fun m hm t => by linarith only [hV' m hm t, exp_pos t]
  let f := fun m t => modeDefect κ t (u · t) (u2 · t) m
  have f0 : ∀ m, M < m → ∀ t, f m t = 0 := fun m hm t => by
    --> m : ℕ;  hm : M < m;  t : ℝ  ⊢ f m t = 0
    simp [f, modeDefect, off m hm.le t, off (m + 1) (by omega) t, off (m - 1) (by omega) t, show m ≠ 0 by omega]
  have hf : ∀ m, m0 ≤ m → ∀ t ≤ T, |f m t| ≤ Λ * exp t / 4 ^ m ∧ |f m t| ≤ S m t := fun m hm t ht => by
    --> m : ℕ;  hm : m0 ≤ m;  t : ℝ;  ht : t ≤ T  ⊢ |f m t| ≤ Λ * rexp t / 4 ^ m ∧ |f m t| ≤ S m t
    rcases le_or_gt m M with h | h
    --> h : m ≤ M
    · exact le_min_iff.1 ((res t ht m h).trans_eq (if_neg hm.not_gt))
    --> h : M < m
    · rw [f0 m h, abs_zero]; /-> ⊢ 0 ≤ Λ * rexp t / 4 ^ m ∧ 0 ≤ S m t -/ exact ⟨by positivity, hS.nonneg m t⟩
  obtain ⟨K, KM, Km, hK⟩ := ((eventually_ge_atTop M).and ((eventually_ge_atTop m0).and
    ((tendsto_pow_atTop_atTop_of_one_lt (by norm_num : (1 : ℝ) < 4)).eventually_ge_atTop (Λ / (ε * η / 2))))).exists
  --> K : ℕ;  KM : M ≤ K;  Km : m0 ≤ K;  hK : Λ / (ε * η / 2) ≤ 4 ^ K
  obtain ⟨v, v1, v2, hv⟩ := exists_cancels (T := T) (f := f) (C := Λ * exp T) hV
    (fun m => by have := fun m => (jet m).c0; have := (jet m).c2; simp only [f, modeDefect]; /-> m : ℕ;  this✝ : ∀ (m : ℕ), Continuous (u m);  this : Continuous (u2 m)  ⊢ Continuous fun t => rexp t * ((u (if m = 0 then 1 else m - 1) t + u (m + 1) t) / 2) + (↑m ^ 2 - attraction * rexp t + κ ^ 2 * rexp t ^ 2) * u m t - u2 m t -/ fun_prop)
    (fun m hm t ht => (hf m hm t ht).1.trans ((div_le_self (by positivity) (one_le_pow₀ (by norm_num))).trans (by gcongr))) (K + 1)
  --> v v1 v2 : ℕ → ℝ → ℝ;  hv : Cancels κ T m0 (K + 1) f v v1 v2
  have nb : ∀ m t, m0 ≤ m → (Λ * exp t / 4 ^ (m - 1) + Λ * exp t / 4 ^ (m + 1)) / 2 ≤ 3 * (Λ * exp t / 4 ^ m) := fun m t hm => by
    --> m : ℕ;  t : ℝ;  hm : m0 ≤ m
    --> ⊢ (Λ * rexp t / 4 ^ (m - 1) + Λ * rexp t / 4 ^ (m + 1)) / 2 ≤ 3 * (Λ * rexp t / 4 ^ m)
    obtain ⟨k, rfl⟩ : ∃ k, m = k + 1 := ⟨m - 1, by omega⟩
    --> ⊢ (Λ * rexp t / 4 ^ (k + 1 - 1) + Λ * rexp t / 4 ^ (k + 1 + 1)) / 2 ≤ 3 * (Λ * rexp t / 4 ^ (k + 1))
    simp only [Nat.add_sub_cancel, pow_succ, ← div_div]
    --> ⊢ (Λ * rexp t / 4 ^ k + Λ * rexp t / 4 ^ k / 4 / 4) / 2 ≤ 3 * (Λ * rexp t / 4 ^ k / 4)
    linarith only [show 0 ≤ Λ * exp t / 4 ^ k by positivity]
  have b0 : ∀ m, ∀ t ≤ T, |v m t| ≤ Λ * exp t / 4 ^ m := fun m t ht =>
    have d := fun (m : ℕ) t => ((hasDerivAt_exp t).const_mul Λ).div_const (4 ^ m)
    hv.le hV ⟨fun m => ⟨d m, d m, by fun_prop⟩, fun m t => by positivity, fun m hm t => by
      --> ht : t✝ ≤ T;  d : ∀ (m : ℕ) (t : ℝ), HasDerivAt (fun x => Λ * rexp x / 4 ^ m) (Λ * rexp t / 4 ^ m) t
      --> m : ℕ;  hm : m0 ≤ m;  t : ℝ
      --> ⊢ Λ * rexp t / 4 ^ m + rexp t * ((Λ * rexp t / 4 ^ (m - 1) + Λ * rexp t / 4 ^ (m + 1)) / 2) + Λ * rexp t / 4 ^ m ≤ pot κ m t * (Λ * rexp t / 4 ^ m)
      have p : 0 ≤ Λ * exp t / 4 ^ m := by positivity
      linarith only [p, mul_le_mul_of_nonneg_left (nb m t hm) (exp_pos t).le, mul_le_mul_of_nonneg_right (hV' m hm t) p]⟩
      (fun m hm t ht => (hf m hm t ht).1) m ht
  let P := fun t => 5 + (1 + |attraction| + 2) * exp t + κ ^ 2 * exp t ^ 2
  have b1 : ∀ m, ∀ t ≤ T, |v1 m t| ≤ Λ * exp t * P t * (1 / 2) ^ m := fun m t ht => by
    --> m : ℕ;  t : ℝ;  ht : t ≤ T  ⊢ |v1 m t| ≤ Λ * rexp t * P t * (1 / 2) ^ m
    refine ((hv.jet m).deriv_le (a := Λ * exp t / 4 ^ m) (b := (m ^ 2 + |attraction| * exp t + κ ^ 2 * exp t ^ 2) * (Λ * exp t / 4 ^ m)
      + exp t * (3 * (Λ * exp t / 4 ^ m)) + Λ * exp t / 4 ^ m) (fun s hs => (b0 m s (hs.trans ht)).trans (by gcongr)) fun s hs => ?_).trans ?_
    --> s : ℝ;  hs : s ≤ t
    --> ⊢ |v2 m s| ≤ (↑m ^ 2 + |attraction| * rexp t + κ ^ 2 * rexp t ^ 2) * (Λ * rexp t / 4 ^ m) + rexp t * (3 * (Λ * rexp t / 4 ^ m)) + Λ * rexp t / 4 ^ m
    · by_cases hm : m ∈ Ico m0 (K + 1)
      --> hm : m ∈ Ico m0 (K + 1)
      · have hT := hs.trans ht
        --> hT : s ≤ T
        have mono : Λ * exp s / 4 ^ m ≤ Λ * exp t / 4 ^ m := by gcongr
        have k0 : |pot κ m s| ≤ m ^ 2 + |attraction| * exp s + κ ^ 2 * exp s ^ 2 := by
          rw [pot, sub_eq_add_neg]; /-> ⊢ |↑m ^ 2 + -(attraction * rexp s) + κ ^ 2 * rexp s ^ 2| ≤ ↑m ^ 2 + |attraction| * rexp s + κ ^ 2 * rexp s ^ 2 -/ exact (abs_add_three _ _ _).trans (by simp)
        rw [hv.ode m hm s hT]
        --> ⊢ |pot κ m s * v m s + rexp s * ((v (m - 1) s + v (m + 1) s) / 2) + f m s| ≤ …
        refine (abs_add_three _ _ _).trans ?_
        --> ⊢ |pot κ m s * v m s| + |…| + |f m s| ≤ …
        rw [abs_mul, abs_mul, abs_exp, abs_div, abs_two]
        --> ⊢ |pot κ m s| * |v m s| + rexp s * (|v (m - 1) s + v (m + 1) s| / 2) + |f m s| ≤ …
        refine add_le_add_three (mul_le_mul (k0.trans (by gcongr)) ((b0 m s hT).trans mono) (abs_nonneg _) (by positivity))
          (mul_le_mul (exp_le_exp.2 hs) ?_ (by positivity) (exp_pos t).le) ((hf m hm.1 s hT).1.trans mono)
        --> ⊢ |v (m - 1) s + v (m + 1) s| / 2 ≤ 3 * (Λ * rexp t / 4 ^ m)
        linarith only [abs_add_le (v (m - 1) s) (v (m + 1) s), b0 (m - 1) s hT, b0 (m + 1) s hT, nb m s hm.1, mono]
      --> hm : m ∉ Ico m0 (K + 1)
      · rw [(hv.off m hm s).2, abs_zero]; /-> ⊢ 0 ≤ (↑m ^ 2 + |attraction| * rexp t + κ ^ 2 * rexp t ^ 2) * (Λ * rexp t / 4 ^ m) + rexp t * (3 * (Λ * rexp t / 4 ^ m)) + Λ * rexp t / 4 ^ m -/ positivity
    --> ⊢ 2 * (Λ * rexp t / 4 ^ m) + ((↑m ^ 2 + |attraction| * rexp t + κ ^ 2 * rexp t ^ 2) * (Λ * rexp t / 4 ^ m) + rexp t * (3 * (Λ * rexp t / 4 ^ m)) + Λ * rexp t / 4 ^ m) ≤ Λ * rexp t * P t * (1 / 2) ^ m
    · have k1 : (m : ℝ) ^ 2 ≤ 2 * 2 ^ m := by
        induction m with
        --> ⊢ ↑0 ^ 2 ≤ 2 * 2 ^ 0
        | zero => simp
        | succ n ih =>
          --> n : ℕ;  ih : ↑n ^ 2 ≤ 2 * 2 ^ n  ⊢ ↑(n + 1) ^ 2 ≤ 2 * 2 ^ (n + 1)
          have : (n : ℝ) + 1 ≤ 2 ^ n := by exact_mod_cast n.lt_two_pow_self
          push_cast; rw [pow_succ 2]; /-> ⊢ (↑n + 1) ^ 2 ≤ 2 * (2 ^ n * 2) -/ linarith only [ih, this]
      have k2 := le_mul_of_one_le_right (show 0 ≤ 3 + (1 + |attraction| + 2) * exp t + κ ^ 2 * exp t ^ 2 by positivity)
        (one_le_pow₀ one_le_two (n := m))
      --> k2 : 3 + (1 + |attraction| + 2) * rexp t + κ ^ 2 * rexp t ^ 2 ≤ (3 + (1 + |attraction| + 2) * rexp t + κ ^ 2 * rexp t ^ 2) * 2 ^ m
      calc _ = Λ * exp t / 4 ^ m * (m ^ 2 + P t - 2) := by simp only [P]; /-> ⊢ … = Λ * rexp t / 4 ^ m * (↑m ^ 2 + (5 + (1 + |attraction| + 2) * rexp t + κ ^ 2 * rexp t ^ 2) - 2) -/ ring
        _ ≤ Λ * exp t / 4 ^ m * (P t * 2 ^ m) := by gcongr; simp only [P]; /-> ⊢ ↑m ^ 2 + (5 + (1 + |attraction| + 2) * rexp t + κ ^ 2 * rexp t ^ 2) - 2 ≤ (5 + (1 + |attraction| + 2) * rexp t + κ ^ 2 * rexp t ^ 2) * 2 ^ m -/ linarith only [k1, k2]
        _ = _ := by rw [show (4 : ℝ) = 2 * 2 by norm_num, mul_pow, one_div_pow]; /-> ⊢ Λ * rexp t / (2 ^ m * 2 ^ m) * (P t * 2 ^ m) = Λ * rexp t * P t * (1 / 2 ^ m) -/ field_simp
  have near : ∀ {u v : ℕ → ℝ} {e : ℝ} θ, (∀ m, M ≤ m → u m = 0) → (∀ m, |v m| ≤ e * (1 / 2) ^ m) →
      |syn (K + 2) (fun m => u m + v m) θ - syn M u θ| ≤ e * 2 := fun {u v e} θ hu hv => by
    --> jet : ∀ (m : ℕ), Jet (u✝ m) (u1 m) (u2 m)
    --> off : ∀ (m : ℕ), M ≤ m → ∀ (t : ℝ), u✝ m t = 0 ∧ u1 m t = 0 ∧ u2 m t = 0
    --> res : ∀ t ≤ T, ∀ m ≤ M, |modeDefect κ t (fun x => u✝ x t) (fun x => u2 x t) m| ≤ …
    --> pos : ∀ t ≤ T, ∀ (θ : ℝ), W (-κ ^ 2) t θ < 7 → 2 * c ≤ syn M (fun x => u✝ x t) θ
    --> rim : ∃ w, (∀ (θ : ℝ), |syn M (fun x => u✝ x T) θ| ≤ w ∧ |syn M (fun x => u1 x T) θ| ≤ w) ∧ …
    --> bdd : ∃ C, ∀ᶠ (t : ℝ) in atBot, ∀ (θ : ℝ), syn M (fun x => u✝ x t) θ ≤ C
    --> hv✝ : Cancels κ T m0 (K + 1) f v✝ v1 v2;  b0 : ∀ (m : ℕ), ∀ t ≤ T, |v✝ m t| ≤ Λ * rexp t / 4 ^ m
    --> u v : ℕ → ℝ;  e θ : ℝ;  hu : ∀ (m : ℕ), M ≤ m → u m = 0;  hv : ∀ (m : ℕ), |v m| ≤ e * (1 / 2) ^ m
    --> ⊢ |syn (K + 2) (fun m => u m + v m) θ - syn M u θ| ≤ e * 2
    rw [show syn M u θ = syn (K + 2) u θ from sum_extend (by omega) fun m hm _ => by simp [hu m hm]]
    --> ⊢ |syn (K + 2) (fun m => u m + v m) θ - syn (K + 2) u θ| ≤ e * 2
    refine (syn_near (e := fun m => e * (1 / 2) ^ m) (fun m => by rw [add_sub_cancel_left]; exact hv m) θ).trans ?_
    --> ⊢ ∑ m ∈ Finset.range (K + 2), e * (1 / 2) ^ m ≤ e * 2
    rw [← Finset.mul_sum]
    --> ⊢ e * ∑ i ∈ Finset.range (K + 2), (1 / 2) ^ i ≤ e * 2
    exact mul_le_mul_of_nonneg_left (sum_geometric_two_le _) (by simpa using (abs_nonneg _).trans (hv 0))
  have n0 := fun t (ht : t ≤ T) θ => abs_le.1 (near (u := (u · t)) (v := (v · t)) (e := Λ * exp t) θ (fun m hm => (off m hm t).1)
    fun m => (b0 m t ht).trans (by rw [one_div_pow, mul_one_div]; gcongr; /-> t : ℝ;  ht : t ≤ T;  θ : ℝ;  m : ℕ  ⊢ 2 ≤ 4 -/ norm_num))
  --> n0 : ∀ t ≤ T, ∀ (θ : ℝ), -(Λ * rexp t * 2) ≤ syn (K + 2) (fun m => u m t + v m t) θ - syn M (fun x => u x t) θ ∧ syn (K + 2) (fun m => u m t + v m t) θ - syn M (fun x => u x t) θ ≤ Λ * rexp t * 2
  have n1 := fun t (ht : t ≤ T) θ => abs_le.1 (near (u := (u1 · t)) θ (fun m hm => (off m hm t).2.1) fun m => b1 m t ht)
  --> n1 : ∀ t ≤ T, ∀ (θ : ℝ), -(Λ * rexp t * P t * 2) ≤ syn (K + 2) (fun m => u1 m t + v1 m t) θ - syn M (fun x => u1 x t) θ ∧ syn (K + 2) (fun m => u1 m t + v1 m t) θ - syn M (fun x => u1 x t) θ ≤ Λ * rexp t * P t * 2
  obtain ⟨fa, trial⟩ := syn_trial (u := fun m t => u m t + v m t) (u1 := fun m t => u1 m t + v1 m t) (u2 := fun m t => u2 m t + v2 m t)
    (fun m => ⟨fun t => ((jet m).d1 t).add ((hv.jet m).d1 t), fun t => ((jet m).d2 t).add ((hv.jet m).d2 t), (jet m).c2.add (hv.jet m).c2⟩) (K + 2)
  --> fa : ℝ → ℝ → ℝ
  --> trial : Trial (fun t θ => syn (K + 2) (fun x => u x t + v x t) θ) (fun t θ => syn (K + 2) (fun x => u1 x t + v1 x t) θ) (fun t θ => syn (K + 2) (fun x => u2 x t + v2 x t) θ) fa fun t θ => syn (K + 2) (fun m => -↑m ^ 2 * (u m t + v m t)) θ
  refine enclose H trial (fun t ht θ => ?_) (fun t ht θ hW => ?_) (fun θ => ?_) (fun e he => ?_) ?_ hδ
  --> t : ℝ;  ht : t ≤ T;  θ : ℝ
  --> ⊢ |W (-κ ^ 2) t θ * syn (K + 2) (fun x => u x t + v x t) θ - syn (K + 2) (fun x => u2 x t + v2 x t) θ - syn (K + 2) (fun m => -↑m ^ 2 * (u m t + v m t)) θ| ≤ ε * (A * σ ^ 2 / 2 * rexp (σ * t) + η * rexp t ^ 2 * rexp (β * rexp t))
  · have res := res t ht
    --> res : ∀ m ≤ M, |modeDefect κ t (fun x => u x t) (fun x => u2 x t) m| ≤ if m < m0 then ε * (A * σ ^ 2 / 2 * rexp (σ * t) + η * rexp t ^ 2 * rexp (β * rexp t)) / (2 * ↑m0) else min (Λ * rexp t / 4 ^ m) (S m t)
    have ω1 : ε * η / 2 * exp (t + β * exp t) * exp t ≤ ε * (A * σ ^ 2 / 2 * exp (σ * t) + η * exp t ^ 2 * exp (β * exp t)) / 2 := by
      rw [exp_add]; /-> ⊢ ε * η / 2 * (rexp t * rexp (β * rexp t)) * rexp t ≤ … -/ linarith only [show 0 ≤ ε * (A * σ ^ 2 / 2 * exp (σ * t)) by positivity]
    have ω0 : 0 ≤ ε * (A * σ ^ 2 / 2 * exp (σ * t) + η * exp t ^ 2 * exp (β * exp t)) := by positivity
    generalize ε * (A * σ ^ 2 / 2 * exp (σ * t) + η * exp t ^ 2 * exp (β * exp t)) = ω at res ω0 ω1
    --> ω : ℝ;  res : ∀ m ≤ M, … ≤ if m < m0 then ω / (2 * ↑m0) else min (Λ * rexp t / 4 ^ m) (S m t)
    --> ω0 : 0 ≤ ω;  ω1 : ε * η / 2 * rexp (t + β * rexp t) * rexp t ≤ ω / 2
    --> ⊢ |W (-κ ^ 2) t θ * syn (K + 2) (fun x => u x t + v x t) θ - syn (K + 2) (fun x => u2 x t + v2 x t) θ - syn (K + 2) (fun m => -↑m ^ 2 * (u m t + v m t)) θ| ≤ ω
    have leak : ∀ y, |y| ≤ ε * η / 2 * exp (t + β * exp t) → |exp t * (y / 2)| ≤ ω / 4 := fun y hy => by
      --> y : ℝ;  hy : |y| ≤ ε * η / 2 * rexp (t + β * rexp t)  ⊢ |rexp t * (y / 2)| ≤ ω / 4
      rw [abs_mul, abs_exp, abs_div, abs_two]; /-> ⊢ rexp t * (|y| / 2) ≤ ω / 4 -/ linarith only [ω1, mul_le_mul_of_nonneg_right hy (exp_pos t).le]
    have z : ∀ m, m < m0 ∨ K < m → v m t = 0 ∧ v2 m t = 0 := fun m hm => hv.off m (by rw [mem_Ico]; omega) t
    refine (defect_le (κ := κ) (t := t) (K := K + 1) (u := fun m => u m t + v m t) (u2 := fun m => u2 m t + v2 m t)
      (e := fun m => (if m < m0 then ω / (2 * m0) else 0) + (if m = m0 - 1 then ω / 4 else 0) + if m = K + 1 then ω / 4 else 0)
      (by omega) (fun m hm => by simp [off m (by omega) t, z m (.inr hm)]) (fun m => ?_) θ).trans_eq ?_
    --> m : ℕ
    --> ⊢ |modeDefect κ t (fun m => u m t + v m t) (fun m => u2 m t + v2 m t) m| ≤ ((if m < m0 then ω / (2 * ↑m0) else 0) + if m = m0 - 1 then ω / 4 else 0) + if m = K + 1 then ω / 4 else 0
    · rw [show modeDefect κ t (fun m => u m t + v m t) (fun m => u2 m t + v2 m t) m = f m t + modeDefect κ t (v · t) (v2 · t) m by
        simp only [f, modeDefect]; ring]
      --> ⊢ |f m t + modeDefect κ t (fun x => v x t) (fun x => v2 x t) m| ≤ …
      have m2 : 2 ≤ m0 := by
        by_contra; obtain rfl : m0 = 1 := by omega
        --> ⊢ False
        have : 0 ≤ (1 + |attraction| + 2) ^ 2 / (4 * κ ^ 2) := by positivity
        push_cast at hm0; /-> hm0 : (1 + |attraction| + 2) ^ 2 / (4 * κ ^ 2) + 3 ≤ 1 ^ 2 -/ linarith only [this, hm0]
      rcases lt_or_ge m m0 with h | h
      --> h : m < m0
      · rw [if_pos h, if_neg (show m ≠ K + 1 by omega), add_zero]
        --> ⊢ … ≤ ω / (2 * ↑m0) + if m = m0 - 1 then ω / 4 else 0
        refine (abs_add_le _ _).trans (add_le_add ?_ ?_)
        --> ⊢ |f m t| ≤ ω / (2 * ↑m0)
        · rcases le_or_gt m M with k | k
          --> k : m ≤ M
          exacts [(res m k).trans_eq (if_pos h), by rw [f0 m k, abs_zero]; /-> k : M < m  ⊢ 0 ≤ ω / (2 * ↑m0) -/ positivity]
        --> ⊢ |modeDefect κ t (fun x => v x t) (fun x => v2 x t) m| ≤ if m = m0 - 1 then ω / 4 else 0
        · simp only [modeDefect, z m (.inl h), z (if m = 0 then 1 else m - 1) (by split_ifs <;> omega), zero_add, mul_zero, add_zero, sub_zero]
          --> ⊢ |rexp t * (v (m + 1) t / 2)| ≤ if m = m0 - 1 then ω / 4 else 0
          split_ifs with k
          --> k : m = m0 - 1  ⊢ |rexp t * (v (m + 1) t / 2)| ≤ ω / 4
          · rw [show m + 1 = m0 by omega]
            --> ⊢ |rexp t * (v m0 t / 2)| ≤ ω / 4
            exact leak _ ((hv.le hV hS (fun m hm t ht => (hf m hm t ht).2) m0 ht).trans (hS0 t))
          --> k : ¬m = m0 - 1  ⊢ |rexp t * (v (m + 1) t / 2)| ≤ 0
          · simp [z (m + 1) (by omega)]
      --> h : m0 ≤ m
      · rw [if_neg h.not_gt, if_neg (by omega), zero_add, zero_add, modeDefect, if_neg (by omega)]
        --> ⊢ |f m t + (rexp t * ((v (m - 1) t + v (m + 1) t) / 2) + (↑m ^ 2 - attraction * rexp t + κ ^ 2 * rexp t ^ 2) * v m t - v2 m t)| ≤ if m = K + 1 then ω / 4 else 0
        rcases le_or_gt m K with k | k
        --> k : m ≤ K
        · rw [if_neg (by omega), hv.ode m ⟨h, by omega⟩ t ht, abs_nonpos_iff, pot]; /-> ⊢ f m t + (… - ((↑m ^ 2 - attraction * rexp t + κ ^ 2 * rexp t ^ 2) * v m t + rexp t * ((v (m - 1) t + v (m + 1) t) / 2) + f m t)) = 0 -/ ring
        --> k : K < m
        · simp only [f0 m (by omega), z m (.inr k), z (m + 1) (by omega), zero_add, mul_zero, add_zero, sub_zero]
          --> ⊢ |rexp t * (v (m - 1) t / 2)| ≤ if m = K + 1 then ω / 4 else 0
          split_ifs with k
          --> k : m = K + 1  ⊢ |rexp t * (v (m - 1) t / 2)| ≤ ω / 4
          · rw [show m - 1 = K by omega]
            --> ⊢ |rexp t * (v K t / 2)| ≤ ω / 4
            refine leak _ ((b0 K t ht).trans ?_)
            --> ⊢ Λ * rexp t / 4 ^ K ≤ ε * η / 2 * rexp (t + β * rexp t)
            rw [mul_div_right_comm]
            --> ⊢ Λ / 4 ^ K * rexp t ≤ ε * η / 2 * rexp (t + β * rexp t)
            exact mul_le_mul ((div_le_comm₀ (by positivity) (by positivity)).1 hK)
              (exp_le_exp.2 (le_add_of_nonneg_right (by positivity))) (exp_pos t).le (by positivity)
          --> k : ¬m = K + 1  ⊢ |rexp t * (v (m - 1) t / 2)| ≤ 0
          · simp [z (m - 1) (by omega)]
    --> ⊢ ∑ m ∈ Finset.range (K + 2), (((if m < m0 then ω / (2 * ↑m0) else 0) + if m = m0 - 1 then ω / 4 else 0) + if m = K + 1 then ω / 4 else 0) = ω
    · rw [Finset.sum_add_distrib, Finset.sum_add_distrib, Finset.sum_ite_eq', Finset.sum_ite_eq',
        if_pos (Finset.mem_range.2 (by omega)), if_pos (Finset.mem_range.2 (by omega)),
        ← sum_extend (a := m0) (by omega) fun m hm _ => if_neg hm.not_gt,
        Finset.sum_congr rfl fun m hm => if_pos (Finset.mem_range.1 hm), Finset.sum_const, Finset.card_range, nsmul_eq_mul]
      --> ⊢ ↑m0 * (ω / (2 * ↑m0)) + ω / 4 + ω / 4 = ω
      field_simp; /-> ⊢ ω * (4 + 2 + 2) = ω * 2 * 4 -/ ring
  --> t : ℝ;  ht : t ≤ T;  θ : ℝ;  hW : W (-κ ^ 2) t θ < 7  ⊢ c ≤ syn (K + 2) (fun x => u x t + v x t) θ
  · have : exp t ≤ far := le_of_not_ge fun h => (W_far H h θ).2.not_gt hW
    linarith only [(n0 t ht θ).1, pos t ht θ hW, hΛc, mul_le_mul_of_nonneg_left this hΛ.le]
  --> θ : ℝ
  --> ⊢ |syn (K + 2) (fun x => u x T + v x T) θ| < ε * (η * rexp T ^ 2 * rexp (β * rexp T)) ∧ |syn (K + 2) (fun x => u1 x T + v1 x T) θ| < ε * (η * rexp T ^ 2 * rexp (β * rexp T))
  · obtain ⟨w, hw, lt⟩ := rim
    --> w : ℝ;  hw : ∀ (θ : ℝ), |syn M (fun x => u x T) θ| ≤ w ∧ |syn M (fun x => u1 x T) θ| ≤ w
    --> lt : w + 2 * Λ * rexp T * (5 + (1 + |attraction| + 2) * rexp T + κ ^ 2 * rexp T ^ 2) < ε * (η * rexp T ^ 2 * rexp (β * rexp T))
    have k : 0 ≤ Λ * exp T * (4 + (1 + |attraction| + 2) * exp T + κ ^ 2 * exp T ^ 2) := by positivity
    obtain ⟨a1, a2⟩ := n0 T le_rfl θ
    --> a1 : -(Λ * rexp T * 2) ≤ syn (K + 2) (fun m => u m T + v m T) θ - syn M (fun x => u x T) θ
    --> a2 : syn (K + 2) (fun m => u m T + v m T) θ - syn M (fun x => u x T) θ ≤ Λ * rexp T * 2
    obtain ⟨a3, a4⟩ := n1 T le_rfl θ
    --> a3 : -(Λ * rexp T * P T * 2) ≤ syn (K + 2) (fun m => u1 m T + v1 m T) θ - syn M (fun x => u1 x T) θ
    --> a4 : syn (K + 2) (fun m => u1 m T + v1 m T) θ - syn M (fun x => u1 x T) θ ≤ Λ * rexp T * P T * 2
    obtain ⟨a5, a6⟩ := abs_le.1 (hw θ).1
    --> a5 : -w ≤ syn M (fun x => u x T) θ;  a6 : syn M (fun x => u x T) θ ≤ w
    obtain ⟨a7, a8⟩ := abs_le.1 (hw θ).2
    --> a7 : -w ≤ syn M (fun x => u1 x T) θ;  a8 : syn M (fun x => u1 x T) θ ≤ w
    simp only [P] at a3 a4
    --> a3 : -(Λ * rexp T * (5 + (1 + |attraction| + 2) * rexp T + κ ^ 2 * rexp T ^ 2) * 2) ≤ …
    --> a4 : … ≤ Λ * rexp T * (5 + (1 + |attraction| + 2) * rexp T + κ ^ 2 * rexp T ^ 2) * 2
    refine ⟨abs_lt.2 ⟨?_, ?_⟩, abs_lt.2 ⟨?_, ?_⟩⟩ <;> linarith only [lt, k, a1, a2, a3, a4, a5, a6, a7, a8]
  --> e : ℝ;  he : e > 0  ⊢ ∀ᶠ (t : ℝ) in atBot, ∀ (θ : ℝ), syn (K + 2) (fun x => u1 x t + v1 x t) θ ≤ e
  · have : Tendsto (fun t => Λ * exp t * P t * 2) atBot (𝓝 0) :=
      (Continuous.tendsto' (f := fun r => Λ * r * (5 + (1 + |attraction| + 2) * r + κ ^ 2 * r ^ 2) * 2)
        (by fun_prop) 0 0 (by simp)).comp tendsto_exp_atBot
    filter_upwards [flat _ (half_pos he), this.eventually_lt_const (half_pos he), eventually_le_atBot T] with t h1 h2 ht θ
    --> t : ℝ;  h1 : ∀ (θ : ℝ), syn M (fun x => u1 x t) θ ≤ e / 2;  h2 : Λ * rexp t * P t * 2 < e / 2
    --> ht : t ≤ T;  θ : ℝ
    linarith only [h1 θ, h2, (n1 t ht θ).2]
  --> ⊢ ∃ C, ∀ᶠ (t : ℝ) in atBot, ∀ (θ : ℝ), syn (K + 2) (fun x => u x t + v x t) θ ≤ C
  · obtain ⟨C, hC⟩ := bdd
    --> C : ℝ;  hC : ∀ᶠ (t : ℝ) in atBot, ∀ (θ : ℝ), syn M (fun x => u x t) θ ≤ C
    refine ⟨C + Λ * exp T * 2, ?_⟩
    --> ⊢ ∀ᶠ (t : ℝ) in atBot, ∀ (θ : ℝ), syn (K + 2) (fun x => u x t + v x t) θ ≤ C + Λ * rexp T * 2
    filter_upwards [hC, eventually_le_atBot T] with t h1 ht θ
    --> t : ℝ;  h1 : ∀ (θ : ℝ), syn M (fun x => u x t) θ ≤ C;  ht : t ≤ T;  θ : ℝ
    linarith only [h1 θ, (n0 t ht θ).2, mul_le_mul_of_nonneg_left (exp_le_exp.2 ht) hΛ.le]

end Barta
end

/-! ## The core: exp(−κ r) times a series in powers of r and log r -/

noncomputable section
namespace Numerics
open Real Finset Barta Filter Topology

@[simp] lemma trim_eq (x : ℝ) (i : ℕ) : trim x i = x := add_sub_cancel_right _ _

@[simp] lemma short_eq (x : ℝ) : short x = x := trim_eq _ _

lemma Z_eq : Z = attraction := by norm_num [Z, zn, zd, attraction]

def basis (n k : ℕ) (τ : ℝ) : ℝ := exp τ ^ n * (τ ^ k / k.factorial)

def diff (n : ℕ) (c : ℕ → ℝ) (k : ℕ) : ℝ := n * c k + c (k + 1)

lemma basis_deriv (n K : ℕ) {c : ℕ → ℝ} (hc : c K = 0) (τ : ℝ) :
    HasDerivAt (fun τ => ∑ k ∈ range K, c k * basis n k τ) (∑ k ∈ range K, diff n c k * basis n k τ) τ := by
  have e : HasDerivAt (fun τ => exp τ ^ n) (n * exp τ ^ n) τ := by
    simp only [← exp_nat_mul]
    --> ⊢ HasDerivAt (fun τ => rexp (↑n * τ)) (↑n * rexp (↑n * τ)) τ
    exact ((hasDerivAt_id' τ).const_mul (n : ℝ)).exp.congr_deriv (by ring)
  have : ∀ K, HasDerivAt (fun τ => ∑ k ∈ range (K + 1), c k * basis n k τ)
      (∑ k ∈ range K, diff n c k * basis n k τ + n * c K * basis n K τ) τ := by
    intro K
    --> hc : c K✝ = 0
    induction K with
    --> hc : c K = 0
    --> ⊢ HasDerivAt (fun τ => ∑ k ∈ range (0 + 1), c k * basis n k τ) (∑ k ∈ range 0, diff n c k * basis n k τ + ↑n * c 0 * basis n 0 τ) τ
    | zero => simpa [basis, mul_assoc, mul_left_comm] using e.const_mul (c 0)
    | succ K ih =>
      --> ih : HasDerivAt (fun τ => ∑ k ∈ range (K + 1), c k * basis n k τ) (∑ k ∈ range K, diff n c k * basis n k τ + ↑n * c K * basis n K τ) τ
      --> ⊢ HasDerivAt (fun τ => ∑ k ∈ range (K + 1 + 1), c k * basis n k τ) (∑ k ∈ range (K + 1), diff n c k * basis n k τ + ↑n * c (K + 1) * basis n (K + 1) τ) τ
      simp only [sum_range_succ _ (K + 1)]
      --> ⊢ HasDerivAt (fun τ => ∑ k ∈ range (K + 1), c k * basis n k τ + c (K + 1) * basis n (K + 1) τ) … τ
      refine (ih.fun_add ((e.fun_mul ((hasDerivAt_pow (K + 1) τ).div_const ((K + 1).factorial : ℝ))).const_mul (c (K + 1)))).congr_deriv ?_
      --> ⊢ ∑ k ∈ range K, diff n c k * basis n k τ + ↑n * c K * basis n K τ + c (K + 1) * (↑n * rexp τ ^ n * (τ ^ (K + 1) / ↑(K + 1).factorial) + rexp τ ^ n * (↑(K + 1) * τ ^ (K + 1 - 1) / ↑(K + 1).factorial)) = … + ↑n * c (K + 1) * basis n (K + 1) τ
      rw [sum_range_succ, add_assoc, add_assoc]
      --> ⊢ … + (↑n * c K * basis n K τ + …) = ∑ x ∈ range K, diff n c x * basis n x τ + (diff n c K * basis n K τ + ↑n * c (K + 1) * basis n (K + 1) τ)
      congr 1
      --> ⊢ ↑n * c K * basis n K τ + … = diff n c K * basis n K τ + ↑n * c (K + 1) * basis n (K + 1) τ
      simp only [diff, basis, Nat.factorial_succ, Nat.add_sub_cancel]; push_cast; field_simp; /-> ⊢ ↑n * c K * τ ^ K * (↑K + 1) + c (K + 1) * (↑n * τ ^ (K + 1) + τ ^ K * (↑K + 1)) = τ ^ K * (↑K + 1) * (↑n * c K + c (K + 1)) + ↑n * c (K + 1) * τ ^ (K + 1) -/ ring
  simpa [sum_range_succ, hc] using this K

lemma basis_le {τ : ℝ} (hτ : τ ≤ 0) (n k : ℕ) : |basis (n + 1) k τ| ≤ exp τ ^ n := by
  rw [basis, abs_mul, abs_div, abs_pow, abs_pow, abs_exp, Nat.abs_cast]
  --> ⊢ rexp τ ^ (n + 1) * (|τ| ^ k / ↑k.factorial) ≤ rexp τ ^ n
  calc _ ≤ exp τ ^ (n + 1) * exp |τ| := by gcongr; /-> ⊢ |τ| ^ k / ↑k.factorial ≤ rexp |τ| -/ exact pow_div_factorial_le_exp _ (abs_nonneg τ) k
    _ = _ := by rw [abs_of_nonpos hτ, pow_succ, mul_assoc, ← exp_add]; /-> ⊢ rexp τ ^ n * rexp (τ + -τ) = rexp τ ^ n -/ simp

lemma basis_lim (n k : ℕ) : Tendsto (basis (n + 1) k) atBot (𝓝 0) := by
  have := (((tendsto_pow_mul_exp_neg_atTop_nhds_zero k).comp tendsto_neg_atBot_atTop).mul
    (tendsto_exp_atBot.pow n)).mul_const ((-1) ^ k / (k.factorial : ℝ))
  --> this : Tendsto (fun x => ((fun x => x ^ k * rexp (-x)) ∘ Neg.neg) x * rexp x ^ n * ((-1) ^ k / ↑k.factorial)) atBot (𝓝 (0 * 0 ^ n * ((-1) ^ k / ↑k.factorial)))
  simp only [zero_mul] at this
  --> this : Tendsto … atBot (𝓝 0)
  refine this.congr fun τ => ?_
  --> τ : ℝ
  --> ⊢ ((fun x => x ^ k * rexp (-x)) ∘ Neg.neg) τ * rexp τ ^ n * ((-1) ^ k / ↑k.factorial) = basis (n + 1) k τ
  rw [basis, show τ ^ k = (-τ) ^ k * (-1) ^ k by rw [← mul_pow]; /-> ⊢ τ ^ k = (-τ * -1) ^ k -/ simp]
  --> ⊢ … = rexp τ ^ (n + 1) * ((-τ) ^ k * (-1) ^ k / ↑k.factorial)
  simp only [Function.comp, neg_neg]; /-> ⊢ (-τ) ^ k * rexp τ * rexp τ ^ n * ((-1) ^ k / ↑k.factorial) = … -/ ring

/-- Derivative `d` of mode `m` in the core. -/
def core (m d : ℕ) (t : ℝ) : ℝ := ∑ n ∈ range N, ∑ k ∈ range N, (diff n)^[d] (f n m) k * basis n k (t - log r0)

lemma f_eq (n m k : ℕ) : f n m k = E n m (N + 1 - k) + F n m (N + 1 - k) := by
  rw [f, coreLead, coreRest]; split_ifs with h
  --> h : n < m  ⊢ E n m (N + 1 - k) + 0 = E n m (N + 1 - k) + F n m (N + 1 - k)
  · rw [F, if_pos (Or.inl h)]
  --> h : ¬n < m  ⊢ E n m (N + 1 - k) + F n m (N + 1 - k) = E n m (N + 1 - k) + F n m (N + 1 - k)
  · rfl

lemma f_zero {n m k : ℕ} (h : n < m ∨ n < k) : f n m k = 0 := by
  rw [f_eq, F, if_pos (by omega), E, if_pos (by omega), add_zero]

lemma core_jet (m : ℕ) : Jet (core m 0) (core m 1) (core m 2) := by
  refine ⟨fun t => HasDerivAt.fun_sum fun n hn => ?_, fun t => HasDerivAt.fun_sum fun n hn => ?_, by unfold core basis; fun_prop⟩ <;>
    rw [mem_range] at hn
  --> t : ℝ;  n : ℕ;  hn : n < N
  --> ⊢ HasDerivAt (fun y => ∑ k ∈ range N, (diff n)^[0] (f n m) k * basis n k (y - log r0)) (∑ k ∈ range N, (diff n)^[1] (f n m) k * basis n k (t - log r0)) t
  · exact HasDerivAt.comp_sub_const t (log r0) (basis_deriv n N (f_zero (.inr hn)) _)
  --> t : ℝ;  n : ℕ;  hn : n < N
  --> ⊢ HasDerivAt (fun y => ∑ k ∈ range N, (diff n)^[1] (f n m) k * basis n k (y - log r0)) (∑ k ∈ range N, (diff n)^[2] (f n m) k * basis n k (t - log r0)) t
  · exact HasDerivAt.comp_sub_const t (log r0) (basis_deriv n N (c := diff n (f n m))
      (by rw [diff, f_zero (.inr hn), f_zero (by omega)]; simp) _)

lemma core_edge (hN : 2 ≤ N) (m : ℕ) {d : ℕ} (hd : d < 3) : core m d (log r0) = coreEdge m d + common m 0 d := by
  rw [coreEdge, add_right_comm, sub_add_cancel, ← sum_add_distrib]
  --> ⊢ core m d (log r0) = ∑ x ∈ range N, (mix d x (coreLead x m 0) (coreLead x m 1) (coreLead x m 2) + mix d x (coreRest x m 0) (coreRest x m 1) (coreRest x m 2))
  refine sum_congr rfl fun n _ => ?_
  --> n : ℕ;  x✝ : n ∈ range N
  --> ⊢ ∑ k ∈ range N, (diff n)^[d] (f n m) k * basis n k (log r0 - log r0) = mix d n (coreLead n m 0) (coreLead n m 1) (coreLead n m 2) + mix d n (coreRest n m 0) (coreRest n m 1) (coreRest n m 2)
  rw [sum_eq_single_of_mem 0 (mem_range.2 (by omega)) fun k _ hk => by simp [basis, hk]]
  --> ⊢ (diff n)^[d] (f n m) 0 * basis n 0 (log r0 - log r0) = …
  interval_cases d <;> simp [basis, diff, mix, f] <;> ring

lemma core_zero {m : ℕ} (hm : N ≤ m) (t : ℝ) : core m 0 t = 0 :=
  sum_eq_zero fun n hn => sum_eq_zero fun k _ => by simp [f_zero (.inl ((mem_range.1 hn).trans_le hm))]

lemma core_rec (hz : 0 < zd) (m k : ℕ) {n : ℕ} (hn : n + 1 < N) :
    diff (n + 1) (diff (n + 1) (f (n + 1) m)) k - m ^ 2 * f (n + 1) m k = source m k n := by
  have hb : m - 1 ≤ below m := by unfold below; /-> ⊢ m - 1 ≤ if m = 0 then 1 else m - 1 -/ split_ifs <;> omega
  by_cases h1 : n + 1 < m ∨ n + 1 < k
  --> h1 : n + 1 < m ∨ n + 1 < k
  · simp (disch := omega) [diff, source, f_zero]
  --> h1 : ¬(n + 1 < m ∨ n + 1 < k)
  by_cases h2 : m = n + 1
  --> h2 : m = n + 1
  · subst h2
    --> hb : n + 1 - 1 ≤ below (n + 1);  h1 : ¬(n + 1 < n + 1 ∨ n + 1 < k)
    --> ⊢ diff (n + 1) (diff (n + 1) (f (n + 1) (n + 1))) k - ↑(n + 1) ^ 2 * f (n + 1) (n + 1) k = source (n + 1) k n
    have : f (n + 1) (n + 1) (k + 1) = (r0 / 2 * f n n k - f (n + 1) (n + 1) (k + 1 + 1)) / (2 * (n + 1)) := by
      by_cases h3 : k = n + 1
      --> h3 : k = n + 1
      · simp (disch := omega) [f_zero]
      --> h3 : ¬k = n + 1
      simp only [f_eq]
      --> ⊢ E (n + 1) (n + 1) (N + 1 - (k + 1)) + F (n + 1) (n + 1) (N + 1 - (k + 1)) = (r0 / 2 * (E n n (N + 1 - k) + F n n (N + 1 - k)) - (E (n + 1) (n + 1) (N + 1 - (k + 1 + 1)) + F (n + 1) (n + 1) (N + 1 - (k + 1 + 1)))) / (2 * (↑n + 1))
      rw [F, if_neg (by omega), if_neg (by omega), if_pos rfl, trim_eq, show N + 1 - (k + 1) + 1 = N + 1 - k by omega,
        Nat.sub_sub, Nat.add_sub_cancel]
      --> ⊢ E (n + 1) (n + 1) (N + 1 - (k + 1)) + (r0 / 2 * E n n (N + 1 - k) - … - ↑(2 * (n + 1)) * E (n + 1) (n + 1) (N + 1 - (k + 1)) + r0 / 2 * F n n (N + 1 - k) - …) / ↑(2 * (n + 1)) = (r0 / 2 * (E n n (N + 1 - k) + F n n (N + 1 - k)) - (E (n + 1) (n + 1) (N + 1 - (k + 1 + 1)) + F (n + 1) (n + 1) (N + 1 - (k + 1 + 1)))) / (2 * (↑n + 1))
      push_cast; field_simp; /-> ⊢ E (n + 1) (n + 1) (N - k) * 2 ^ 2 * (↑n + 1) + (r0 * E n n (N + 1 - k) - 2 * E (n + 1) (n + 1) (N - (k + 1)) - E (n + 1) (n + 1) (N - k) * 2 ^ 2 * (↑n + 1) + r0 * F n n (N + 1 - k) - 2 * F (n + 1) (n + 1) (N - (k + 1))) = r0 * … - 2 * (E (n + 1) (n + 1) (N - (k + 1)) + F (n + 1) (n + 1) (N - (k + 1))) -/ ring
    simp only [diff, source, below, if_neg n.succ_ne_zero, Nat.add_sub_cancel]
    --> ⊢ ↑(n + 1) * (↑(n + 1) * f (n + 1) (n + 1) k + f (n + 1) (n + 1) (k + 1)) + (↑(n + 1) * f (n + 1) (n + 1) (k + 1) + f (n + 1) (n + 1) (k + 1 + 1)) - ↑(n + 1) ^ 2 * f (n + 1) (n + 1) k = r0 * (kappa * ((2 * ↑n + 1) * f n (n + 1) k + 2 * f n (n + 1) (k + 1)) + (f n n k + f n (n + 1 + 1) k) / 2 - Z * f n (n + 1) k)
    rw [this]
    --> ⊢ ↑(n + 1) * (↑(n + 1) * f (n + 1) (n + 1) k + (r0 / 2 * f n n k - f (n + 1) (n + 1) (k + 1 + 1)) / (2 * (↑n + 1))) + (↑(n + 1) * ((r0 / 2 * f n n k - f (n + 1) (n + 1) (k + 1 + 1)) / (2 * (↑n + 1))) + f (n + 1) (n + 1) (k + 1 + 1)) - ↑(n + 1) ^ 2 * f (n + 1) (n + 1) k = …
    simp (disch := omega) only [f_zero]
    --> ⊢ … = r0 * (kappa * ((2 * ↑n + 1) * 0 + 2 * 0) + (f n n k + 0) / 2 - Z * 0)
    push_cast; field_simp; /-> ⊢ (↑n + 1) ^ 2 * f (n + 1) (n + 1) k * 2 ^ 2 + (r0 * f n n k - 2 * f (n + 1) (n + 1) (k + 1 + 1)) + (r0 * f n n k - 2 * f (n + 1) (n + 1) (k + 1 + 1) + 2 ^ 2 * f (n + 1) (n + 1) (k + 1 + 1)) - (↑n + 1) ^ 2 * f (n + 1) (n + 1) k * 2 ^ 2 = r0 * 2 * (2 * kappa * 0 * (↑n * 2 + 1 + 2) + (f n n k + 0) - 2 * 0 * Z) -/ ring
  --> h2 : ¬m = n + 1
  · have ne : ((n : ℝ) + 1) * (n + 1) - m * m ≠ 0 := by
      have : (m : ℝ) < n + 1 := by exact_mod_cast (by omega : m < n + 1)
      have : (0 : ℝ) ≤ m := m.cast_nonneg
      nlinarith
    have key := F.eq_1 (n + 1) m (N + 1 - k)
    rw [if_neg (by omega), if_neg (by omega), if_neg h2, trim_eq] at key
    --> key : F (n + 1) m (N + 1 - k) = (coreMiss (n + 1) m (N + 1 - k) + r0 * (kappa * ((2 * ↑(n + 1) - 1) * F (n + 1 - 1) m (N + 1 - k) + 2 * F (n + 1 - 1) m (N + 1 - k - 1)) + (F (n + 1 - 1) (below m) (N + 1 - k) + F (n + 1 - 1) (m + 1) (N + 1 - k)) / 2 - zn * F (n + 1 - 1) m (N + 1 - k) / zd) - ↑(2 * (n + 1)) * F (n + 1) m (N + 1 - k - 1) - F (n + 1) m (N + 1 - k - 2)) / (↑((n + 1) * (n + 1)) - ↑(m * m))
    simp only [coreMiss, Nat.sub_sub, Nat.add_sub_cancel, Nat.cast_mul, Nat.cast_ofNat, Nat.cast_add, Nat.cast_one] at key
    rw [eq_div_iff ne, sub_div (zd * _), mul_div_cancel_left₀ _ hz.ne'] at key
    simp only [diff, source, f_eq, Z, Nat.cast_add, Nat.cast_one]
    unfold kappa at key ⊢
    linear_combination key

lemma core_defect (hz : 0 < zd) (hκ : 0 ≤ kappa) (hN : 2 ≤ N) (hr : 0 < r0) {t : ℝ} (ht : t ≤ log r0) (m : ℕ) :
    |modeDefect kappa t (fun m => damp kappa (core m) 0 t) (fun m => damp kappa (core m) 2 t) m| ≤
      (∑ k ∈ range N, |source m k (N - 1)|) * exp (t - log r0) := by
  have e : exp t = r0 * exp (t - log r0) := by rw [exp_sub, exp_log hr]; /-> ⊢ rexp t = r0 * (rexp t / r0) -/ field_simp
  have hτ := sub_nonpos.2 ht
  --> hτ : t - log r0 ≤ 0
  rw [damp_defect, abs_mul, abs_exp]
  --> ⊢ rexp (-(kappa * rexp t)) * |↑m ^ 2 * core m 0 t - core m 2 t + rexp t * (kappa * (2 * core m 1 t + core m 0 t) + (core (if m = 0 then 1 else m - 1) 0 t + core (m + 1) 0 t) / 2 - attraction * core m 0 t)| ≤ …
  refine (mul_le_of_le_one_left (abs_nonneg _) (exp_le_one_iff.2 (neg_nonpos.2 (by positivity)))).trans ?_
  --> ⊢ |↑m ^ 2 * core m 0 t - core m 2 t + rexp t * (kappa * (2 * core m 1 t + core m 0 t) + (core (if m = 0 then 1 else m - 1) 0 t + core (m + 1) 0 t) / 2 - attraction * core m 0 t)| ≤ (∑ k ∈ range N, |source m k (N - 1)|) * rexp (t - log r0)
  trans |∑ k ∈ range N, ∑ n ∈ range N, (source m k n * basis (n + 1) k (t - log r0)
        - (diff n (diff n (f n m)) k - m ^ 2 * f n m k) * basis n k (t - log r0))|
  --> ⊢ … ≤ |∑ k ∈ range N, ∑ n ∈ range N, (source m k n * basis (n + 1) k (t - log r0) - (diff n (diff n (f n m)) k - ↑m ^ 2 * f n m k) * basis n k (t - log r0))|
  · refine (congrArg _ ?_).le
    --> ⊢ ↑m ^ 2 * core m 0 t - core m 2 t + rexp t * (kappa * (2 * core m 1 t + core m 0 t) + (core (if m = 0 then 1 else m - 1) 0 t + core (m + 1) 0 t) / 2 - attraction * core m 0 t) = ∑ k ∈ range N, ∑ n ∈ range N, (source m k n * basis (n + 1) k (t - log r0) - (diff n (diff n (f n m)) k - ↑m ^ 2 * f n m k) * basis n k (t - log r0))
    rw [sum_comm]
    --> ⊢ … = ∑ y ∈ range N, ∑ x ∈ range N, (source m x y * basis (y + 1) x (t - log r0) - (diff y (diff y (f y m)) x - ↑m ^ 2 * f y m x) * basis y x (t - log r0))
    simp only [core, ← sum_add_distrib, sum_div, mul_sum, ← sum_sub_distrib]
    refine sum_congr rfl fun n _ => sum_congr rfl fun k _ => ?_
    --> n : ℕ;  x✝¹ : n ∈ range N;  k : ℕ;  x✝ : k ∈ range N  ⊢ (long)
    rw [e]
    simp only [source, below, basis, Z_eq, Function.iterate_succ, Function.iterate_zero, Function.comp, id, diff]
    ring
  --> ⊢ |∑ k ∈ range N, ∑ n ∈ range N, (source m k n * basis (n + 1) k (t - log r0) - (diff n (diff n (f n m)) k - ↑m ^ 2 * f n m k) * basis n k (t - log r0))| ≤ …
  rw [sum_mul]
  --> ⊢ … ≤ ∑ i ∈ range N, |source m i (N - 1)| * rexp (t - log r0)
  generalize t - log r0 = τ at hτ
  --> τ : ℝ;  hτ : τ ≤ 0
  --> ⊢ |∑ k ∈ range N, ∑ n ∈ range N, (source m k n * basis (n + 1) k τ - … * basis n k τ)| ≤ ∑ i ∈ range N, |source m i (N - 1)| * rexp τ
  refine (abs_sum_le_sum_abs _ _).trans (sum_le_sum fun k _ => ?_)
  --> k : ℕ;  x✝ : k ∈ range N  ⊢ |…| ≤ |source m k (N - 1)| * rexp τ
  have tele : ∀ K, K < N → ∑ n ∈ range (K + 1), (source m k n * basis (n + 1) k τ
      - (diff n (diff n (f n m)) k - m ^ 2 * f n m k) * basis n k τ) = source m k K * basis (K + 1) k τ := by
    intro K
    --> K : ℕ
    --> ⊢ K < N → ∑ n ∈ range (K + 1), (source m k n * basis (n + 1) k τ - (diff n (diff n (f n m)) k - ↑m ^ 2 * f n m k) * basis n k τ) = source m k K * basis (K + 1) k τ
    induction K with
    --> ⊢ 0 < N → ∑ n ∈ range (0 + 1), … = source m k 0 * basis (0 + 1) k τ
    | zero => rcases m with _ | m <;> simp (disch := omega) [diff, f_zero]
    --> ih : K < N → ∑ n ∈ range (K + 1), (source m k n * basis (n + 1) k τ - (diff n (diff n (f n m)) k - ↑m ^ 2 * f n m k) * basis n k τ) = source m k K * basis (K + 1) k τ
    --> ⊢ K + 1 < N → ∑ n ∈ range (K + 1 + 1), … = source m k (K + 1) * basis (K + 1 + 1) k τ
    | succ K ih => intro h; rw [sum_range_succ, ih (by omega), core_rec hz m k h]; /-> h : K + 1 < N  ⊢ source m k K * basis (K + 1) k τ + (… - source m k K * basis (K + 1) k τ) = source m k (K + 1) * basis (K + 1 + 1) k τ -/ ring
  obtain ⟨K, hK⟩ : ∃ K, N = K + 1 := ⟨N - 1, by omega⟩
  rw [hK, tele K (by omega), abs_mul]
  --> ⊢ |source m k K| * |basis (K + 1) k τ| ≤ |source m k (K + 1 - 1)| * rexp τ
  exact mul_le_mul_of_nonneg_left ((basis_le hτ K k).trans
    (pow_le_of_le_one (exp_pos τ).le (exp_le_one_iff.2 hτ) (by omega))) (abs_nonneg _)

lemma core_near (hN : 2 ≤ N) (hM : N ≤ M) {t : ℝ} (ht : t ≤ log r0) (θ : ℝ) :
    |syn M (core · 0 t) θ - f 0 0 0 / 2| ≤ ∑ m ∈ range M, ∑ n ∈ range (N - 1), ∑ k ∈ range N, |f (n + 1) m k| := by
  have : f 0 0 0 / 2 = syn M (f 0 · 0) θ := by
    rw [syn, sum_eq_single_of_mem 0 (mem_range.2 (by omega)) fun m _ hm => by simp [f_zero (.inl (Nat.pos_of_ne_zero hm))]]
    --> ⊢ f 0 0 0 / 2 = (if 0 = 0 then 1 / 2 else 1) * f 0 0 0 * cos (↑0 * θ)
    simp; /-> ⊢ f 0 0 0 / 2 = 2⁻¹ * f 0 0 0 -/ ring
  rw [this, syn_sub]
  --> ⊢ |syn M (fun m => core m 0 t - f 0 m 0) θ| ≤ ∑ m ∈ range M, ∑ n ∈ range (N - 1), ∑ k ∈ range N, |f (n + 1) m k|
  refine syn_le (fun m => ?_) θ
  --> m : ℕ  ⊢ |core m 0 t - f 0 m 0| ≤ ∑ n ∈ range (N - 1), ∑ k ∈ range N, |f (n + 1) m k|
  have first : ∑ k ∈ range N, f 0 m k * basis 0 k (t - log r0) = f 0 m 0 := by
    rw [sum_eq_single_of_mem 0 (mem_range.2 (by omega)) fun k _ hk => by simp [f_zero (.inr (Nat.pos_of_ne_zero hk))]]
    --> ⊢ f 0 m 0 * basis 0 0 (t - log r0) = f 0 m 0
    simp [basis]
  have := sum_range_succ' (fun n => ∑ k ∈ range N, f n m k * basis n k (t - log r0)) (N - 1)
  --> this : ∑ k ∈ range (N - 1 + 1), ∑ k_1 ∈ range N, f k m k_1 * basis k k_1 (t - log r0) = ∑ k ∈ range (N - 1), ∑ k_1 ∈ range N, f (k + 1) m k_1 * basis (k + 1) k_1 (t - log r0) + ∑ k ∈ range N, f 0 m k * basis 0 k (t - log r0)
  rw [show N - 1 + 1 = N by omega, first] at this
  --> this : ∑ k ∈ range N, … = … + f 0 m 0
  rw [show core m 0 t = _ from this, add_sub_cancel_right]
  --> ⊢ |∑ k ∈ range (N - 1), ∑ k_1 ∈ range N, f (k + 1) m k_1 * basis (k + 1) k_1 (t - log r0)| ≤ …
  refine (abs_sum_le_sum_abs _ _).trans (sum_le_sum fun n _ => (abs_sum_le_sum_abs _ _).trans (sum_le_sum fun k _ => ?_))
  --> n : ℕ;  x✝¹ : n ∈ range (N - 1);  k : ℕ;  x✝ : k ∈ range N
  --> ⊢ |f (n + 1) m k * basis (n + 1) k (t - log r0)| ≤ |f (n + 1) m k|
  have hτ := sub_nonpos.2 ht
  --> hτ : t - log r0 ≤ 0
  rw [abs_mul]
  --> ⊢ |f (n + 1) m k| * |basis (n + 1) k (t - log r0)| ≤ |f (n + 1) m k|
  exact mul_le_of_le_one_right (abs_nonneg _) ((basis_le hτ n k).trans (pow_le_one₀ (exp_pos _).le (exp_le_one_iff.2 hτ)))

lemma core_flat {e : ℝ} (he : 0 < e) : ∀ᶠ t in atBot, ∀ θ, syn M (core · 1 t) θ ≤ e := by
  have h1 : ∀ m n k, Tendsto (fun t => diff n (f n m) k * basis n k (t - log r0)) atBot (𝓝 0) := by
    rintro m (_ | n) k
    --> m k : ℕ  ⊢ Tendsto (fun t => diff 0 (f 0 m) k * basis 0 k (t - log r0)) atBot (𝓝 0)
    · simp [diff, f_zero (.inr k.succ_pos)]
    --> m n k : ℕ
    --> ⊢ Tendsto (fun t => diff (n + 1) (f (n + 1) m) k * basis (n + 1) k (t - log r0)) atBot (𝓝 0)
    · simpa [sub_eq_add_neg] using ((basis_lim n k).comp (tendsto_atBot_add_const_right _ (-log r0) tendsto_id)).const_mul
        (diff (n + 1) (f (n + 1) m) k)
  have h2 := tendsto_finsetSum (range M) fun m _ =>
    (tendsto_finsetSum (range N) fun n _ => tendsto_finsetSum (range N) fun k _ => h1 m n k).abs
  --> h2 : Tendsto (fun b => ∑ c ∈ range M, |∑ c_1 ∈ range N, ∑ c_2 ∈ range N, diff c_1 (f c_1 c) c_2 * basis c_1 c_2 (b - log r0)|) atBot (𝓝 (∑ c ∈ range M, |∑ c ∈ range N, ∑ c ∈ range N, 0|))
  filter_upwards [h2.eventually_lt_const (u := e) (by simpa using he)] with t ht θ
  --> t : ℝ
  --> ht : ∑ c ∈ range M, |∑ c_1 ∈ range N, ∑ c_2 ∈ range N, diff c_1 (f c_1 c) c_2 * basis c_1 c_2 (t - log r0)| < e
  --> θ : ℝ
  exact (le_abs_self _).trans ((syn_le (fun m => le_rfl) θ).trans ht.le)

end Numerics
end

/-! ## The rings: exp(−κ r) times a polynomial in x, where r = rc (1 + x)^p -/

noncomputable section
namespace Numerics
open Real Finset Barta Polynomial

/-- (1 + x) d/dx, which is p d/dt. -/
def euler (P : ℝ[X]) : ℝ[X] := (1 + X) * derivative P

lemma coeff_xd (P : ℝ[X]) (n : ℕ) : (X * derivative P).coeff n = n * P.coeff n := by
  rcases n with _ | n
  · simp
  · rw [coeff_X_mul, coeff_derivative]; push_cast; ring

lemma coeff_euler (P : ℝ[X]) (n : ℕ) : (euler P).coeff n = (n + 1) * P.coeff (n + 1) + n * P.coeff n := by
  rw [euler, add_mul, one_mul, coeff_add, coeff_xd, coeff_derivative]; /-> ⊢ P.coeff (n + 1) * (↑n + 1) + ↑n * P.coeff n = (↑n + 1) * P.coeff (n + 1) + ↑n * P.coeff n -/ ring

lemma coeff_binom (P : ℝ[X]) (q k : ℕ) :
    ((1 + X) ^ q * P).coeff k = ∑ i ∈ range (min (q + 1) (k + 1)), binom q i * P.coeff (k - i) := by
  rw [coeff_mul, Nat.sum_antidiagonal_eq_sum_range_succ_mk, sum_extend (min_le_right _ _)
    fun i _ _ => by simp [binom, Nat.choose_eq_zero_of_lt (show q < i by omega)]]
  --> ⊢ ∑ k_1 ∈ range k.succ, ((1 + X) ^ q).coeff (k_1, k - k_1).1 * P.coeff (k_1, k - k_1).2 = ∑ i ∈ range (k + 1), binom q i * P.coeff (k - i)
  simp only [coeff_one_add_X_pow, binom]

lemma eval_upto {P : ℝ[X]} {L : ℕ} (h : ∀ n, L ≤ n → P.coeff n = 0) (x : ℝ) :
    P.eval x = ∑ n ∈ range L, P.coeff n * x ^ n := by
  rw [eval_eq_sum_range' (n := L + (P.natDegree + 1)) (by omega)]
  --> ⊢ ∑ i ∈ range (L + (P.natDegree + 1)), P.coeff i * x ^ i = ∑ n ∈ range L, P.coeff n * x ^ n
  exact (sum_extend (by omega) fun i hi _ => by simp [h i hi]).symm

/-- The conditions on the shape of ring `j`. -/
def Shaped (j : ℕ) : Prop := 0 < p j ∧ stop j 0 < -1 ∧ 0 < stop j 1 ∧ modes j ≤ M

lemma xAt_mono (j : ℕ) {s t : ℝ} (h : s ≤ t) : xAt j s ≤ xAt j t := by unfold xAt; /-> ⊢ rexp ((s - centre j) / ↑(p j)) - 1 ≤ rexp ((t - centre j) / ↑(p j)) - 1 -/ gcongr

lemma xAt_joint {j : ℕ} (h : Shaped j) : xAt j (joint j) = 1 / stop j 0 ∧ xAt j (joint (j + 1)) = 1 / stop j 1 := by
  obtain ⟨hp, h0, h1, -⟩ := h
  --> hp : 0 < p j;  h0 : stop j 0 < -1;  h1 : 0 < stop j 1
  have k : ∀ y t, 0 < 1 + y → t - centre j = p j * log (1 + y) → xAt j t = y := fun y t hy e => by
    --> y t : ℝ;  hy : 0 < 1 + y;  e : t - centre j = ↑(p j) * log (1 + y)  ⊢ xAt j t = y
    rw [xAt, e, mul_div_cancel_left₀ _ (by positivity), exp_log hy]; /-> ⊢ 1 + y - 1 = y -/ ring
  refine ⟨k _ _ ?_ (by rw [centre, short_eq]; ring), k _ _ (by positivity) (by simp only [centre, joint, short_eq, sum_range_succ]; /-> ⊢ log r0 + (∑ i ∈ range j, ↑(p i) * (log (1 + 1 / stop i 1) - log (1 + 1 / stop i 0)) + ↑(p j) * (log (1 + 1 / stop j 1) - log (1 + 1 / stop j 0))) - (log r0 + ∑ i ∈ range j, ↑(p i) * (log (1 + 1 / stop i 1) - log (1 + 1 / stop i 0)) - ↑(p j) * log (1 + 1 / stop j 0)) = ↑(p j) * log (1 + 1 / stop j 1) -/ ring)⟩
  --> ⊢ 0 < 1 + 1 / stop j 0
  have : -1 < 1 / stop j 0 := by rw [lt_div_iff_of_neg (by linarith)]; /-> ⊢ 1 < -1 * stop j 0 -/ linarith
  linarith

lemma joint_lt {j : ℕ} (h : Shaped j) : joint j < joint (j + 1) := by
  by_contra! k
  --> k : joint (j + 1) ≤ joint j  ⊢ False
  have := xAt_mono j k
  --> this : xAt j (joint (j + 1)) ≤ xAt j (joint j)
  rw [(xAt_joint h).1, (xAt_joint h).2] at this
  --> this : 1 / stop j 1 ≤ 1 / stop j 0
  linarith [one_div_pos.2 h.2.2.1, one_div_neg.2 (show stop j 0 < 0 by linarith [h.2.1])]

lemma exp_centre (hr : 0 < r0) {j : ℕ} (h : ∀ i ≤ j, Shaped i) : exp (centre j) = «over» j / under j := by
  have k : ∀ i ≤ j, exp (log (1 + 1 / stop i 0)) = (stop i 0 + 1) / stop i 0 := fun i hi => by
    --> i : ℕ;  hi : i ≤ j  ⊢ rexp (log (1 + 1 / stop i 0)) = (stop i 0 + 1) / stop i 0
    have h0 := (h i hi).2.1
    --> h0 : stop i 0 < -1
    rw [one_add_div (by linarith), exp_log (div_pos_of_neg_of_neg (by linarith) (by linarith))]
  have e : exp (joint j) = r0 * ∏ i ∈ range j, ((stop i 1 + 1) * stop i 0) ^ p i / (stop i 1 * (stop i 0 + 1)) ^ p i := by
    rw [joint, short_eq, exp_add, exp_log hr, exp_sum]
    --> ⊢ r0 * ∏ x ∈ range j, rexp (↑(p x) * (log (1 + 1 / stop x 1) - log (1 + 1 / stop x 0))) = …
    refine congrArg _ (prod_congr rfl fun i hi => ?_)
    --> i : ℕ;  hi : i ∈ range j  ⊢ rexp (↑(p i) * (log (1 + 1 / stop i 1) - log (1 + 1 / stop i 0))) = …
    have hi := (mem_range.1 hi).le
    --> hi : i ≤ j
    have h1 := (h i hi).2.2.1
    --> h1 : 0 < stop i 1
    rw [exp_nat_mul, exp_sub, k i hi, exp_log (by positivity), one_add_div h1.ne', div_div_div_eq, div_pow]
  rw [centre, short_eq, exp_sub, e, exp_nat_mul, k j le_rfl, «over», under, prod_div_distrib, div_pow, div_div_eq_mul_div]
  --> ⊢ r0 * ((∏ x ∈ range j, ((stop x 1 + 1) * stop x 0) ^ p x) / ∏ x ∈ range j, (stop x 1 * (stop x 0 + 1)) ^ p x) * stop j 0 ^ p j / (stop j 0 + 1) ^ p j = (r0 * ∏ i ∈ range j, ((stop i 1 + 1) * stop i 0) ^ p i) * stop j 0 ^ p j / ((∏ i ∈ range j, (stop i 1 * (stop i 0 + 1)) ^ p i) * (stop j 0 + 1) ^ p j)
  simp only [div_eq_mul_inv, mul_inv]; /-> ⊢ r0 * (… * (∏ x ∈ range j, (stop x 1 * (stop x 0 + 1)) ^ p x)⁻¹) * stop j 0 ^ p j * ((stop j 0 + 1) ^ p j)⁻¹ = (r0 * ∏ x ∈ range j, ((stop x 1 + 1) * stop x 0) ^ p x) * stop j 0 ^ p j * ((∏ x ∈ range j, (stop x 1 * (stop x 0 + 1)) ^ p x)⁻¹ * ((stop j 0 + 1) ^ p j)⁻¹) -/ ac_rfl

/-- The two long factors of the recurrence have the right values. -/
def Factors (j : ℕ) : Prop := factorLead j 0 + factorRest j 0 = p j * kappa * exp (centre j) ∧
  factorLead j 1 + factorRest j 1 = (p j : ℝ) ^ 2 * exp (centre j) / (2 * zd)

lemma factors (hz : 0 < zd) (hr : 0 < r0) {j : ℕ} (h : ∀ i ≤ j, Shaped i) : Factors j := by
  have e := exp_centre hr h
  --> e : rexp (centre j) = «over» j / under j
  have : under j ≠ 0 := fun k => by simp [k] at e
  simp only [Factors, factorRest, e, kappa, if_true, one_ne_zero, if_false, Nat.cast_mul]
  --> ⊢ factorLead j 0 + (↑(p j) * «over» j * kappaLead - factorLead j 0 * under j + ↑(p j) * «over» j * kappaRest) / under j = ↑(p j) * (kappaLead + kappaRest) * («over» j / under j) ∧ factorLead j 1 + (↑(p j) * ↑(p j) * «over» j - factorLead j 1 * (2 * zd * under j)) / (2 * zd * under j) = ↑(p j) ^ 2 * («over» j / under j) / (2 * zd)
  constructor <;> field_simp <;> ring

/-- A sum with binomial weights, with equal weights taken together. -/
def fold (q n : ℕ) (T : ℕ → ℝ) : ℝ := if n < q + 2 then sev (min (q + 1) (n - 1)) fun i => binom q i * T i else
  sev ((q + 1) / 2) (fun i => binom q i * (T i + T (q - i))) + if q % 2 = 1 then 0 else binom q (q / 2) * T (q / 2)

lemma fold_eq (q n : ℕ) (T : ℕ → ℝ) : fold q n T = ∑ i ∈ range (min (q + 1) (n - 1)), binom q i * T i := by
  by_cases h : n < q + 2
  --> h : n < q + 2
  · rw [fold, if_pos h, sevens]
  --> h : ¬n < q + 2
  have e : ∑ i ∈ range ((q + 1) / 2), binom q (q / 2 + 1 + i) * T (q / 2 + 1 + i) = ∑ i ∈ range ((q + 1) / 2), binom q i * T (q - i) := by
    rw [← sum_range_reflect]
    --> ⊢ ∑ j ∈ range ((q + 1) / 2), binom q (q / 2 + 1 + ((q + 1) / 2 - 1 - j)) * T (q / 2 + 1 + ((q + 1) / 2 - 1 - j)) = …
    refine sum_congr rfl fun i hi => ?_
    --> i : ℕ;  hi : i ∈ range ((q + 1) / 2)
    --> ⊢ binom q (q / 2 + 1 + ((q + 1) / 2 - 1 - i)) * T (q / 2 + 1 + ((q + 1) / 2 - 1 - i)) = binom q i * T (q - i)
    rw [mem_range] at hi
    --> hi : i < (q + 1) / 2
    rw [show q / 2 + 1 + ((q + 1) / 2 - 1 - i) = q - i by omega, binom, binom, Nat.choose_symm (by omega)]
  rw [fold, if_neg h, sevens, show min (q + 1) (n - 1) = q / 2 + 1 + (q + 1) / 2 by omega, sum_range_add _ (q / 2 + 1), e]
  --> ⊢ (∑ i ∈ range ((q + 1) / 2), binom q i * (T i + T (q - i)) + if q % 2 = 1 then 0 else binom q (q / 2) * T (q / 2)) = ∑ x ∈ range (q / 2 + 1), binom q x * T x + ∑ i ∈ range ((q + 1) / 2), binom q i * T (q - i)
  simp only [mul_add, sum_add_distrib]
  --> ⊢ (∑ x ∈ range ((q + 1) / 2), binom q x * T x + ∑ x ∈ range ((q + 1) / 2), binom q x * T (q - x) + …) = … + ∑ x ∈ range ((q + 1) / 2), binom q x * T (q - x)
  split_ifs
  --> h✝ : q % 2 = 1
  --> ⊢ ∑ x ∈ range ((q + 1) / 2), binom q x * T x + ∑ x ∈ range ((q + 1) / 2), binom q x * T (q - x) + 0 = ∑ x ∈ range (q / 2 + 1), binom q x * T x + ∑ x ∈ range ((q + 1) / 2), binom q x * T (q - x)
  · rw [show q / 2 + 1 = (q + 1) / 2 by omega, add_zero]
  --> h✝ : ¬q % 2 = 1  ⊢ … + binom q (q / 2) * T (q / 2) = …
  · rw [sum_range_succ, show (q + 1) / 2 = q / 2 by omega, add_right_comm]

/-- The right side of the recurrence, for the coefficients `g`. -/
def stepOf (j : ℕ) (g : ℕ → ℕ → ℝ) (m n : ℕ) : ℝ :=
  (((p j * p j * m * m : ℕ) : ℝ) - ((n - 2) * (n - 2) : ℕ)) * g m (n - 2) - ((n - 1) * (2 * n - 3) : ℕ) * g m (n - 1)
  + (factorLead j 0 + factorRest j 0) * sev (min (p j + 2) n) (fun i => own j (n - 2) i * g m (n - 1 - i))
  + (factorLead j 1 + factorRest j 1) *
    (zd * fold (p j) n (fun i => g (below m) (n - 2 - i) + g (m + 1) (n - 2 - i))
      - if zn = 0 then 0 else 2 * zn * sev (min (p j + 1) (n - 1)) fun i => binom (p j) i * g m (n - 2 - i))

lemma zn_ite (y : ℝ) : (if zn = 0 then 0 else 2 * zn * y) = 2 * zn * y := by split_ifs with h <;> simp [h]

lemma wanted_eq (j m n : ℕ) : wanted j m n = stepOf j (a j) m n := by simp only [wanted, stepOf, fold, sev, factor, trim_eq]

lemma miss_eq (j m n : ℕ) : miss j m n = stepOf j (lead j) m n - (n * (n - 1) : ℕ) * lead j m n := by
  have : ∀ l h a b c d x y : ℝ, l - h + a * x + b * y + c * x + d * y = l + (a + c) * x + (b + d) * y - h := by intros; /-> l✝ h✝ a✝ b✝ c✝ d✝ x✝ y✝ : ℝ  ⊢ l✝ - h✝ + a✝ * x✝ + b✝ * y✝ + c✝ * x✝ + d✝ * y✝ = l✝ + (a✝ + c✝) * x✝ + (b✝ + d✝) * y✝ - h✝ -/ ring
  exact this ..

lemma stepOf_add (j m n : ℕ) : stepOf j (a j) m n = stepOf j (lead j) m n + stepOf j (rest j) m n := by
  simp only [stepOf, fold_eq, sevens, zn_ite]
  simp only [a, mul_add (_ : ℝ), sum_add_distrib]; ring

lemma stepOf_zero {j m n : ℕ} {g : ℕ → ℕ → ℝ} (L : ℕ → ℕ) (hg : ∀ m n, L m ≤ n → g m n = 0)
    (h : max (L m) (max (L (below m)) (L (m + 1))) + p j + 2 ≤ n) : stepOf j g m n = 0 := by
  simp only [stepOf, fold_eq, sevens, zn_ite]
  rw [sum_eq_zero, sum_eq_zero, sum_eq_zero]
  --> ⊢ (↑(p j * p j * m * m) - ↑((n - 2) * (n - 2))) * g m (n - 2) - ↑((n - 1) * (2 * n - 3)) * g m (n - 1) + (factorLead j 0 + factorRest j 0) * 0 + (factorLead j 1 + factorRest j 1) * (zd * 0 - 2 * zn * 0) = 0
  · simp (disch := omega) [hg]
  --> ⊢ ∀ x ∈ range (min (p j + 1) (n - 1)), binom (p j) x * g m (n - 2 - x) = 0
  all_goals intro i hi; rw [mem_range] at hi; simp (disch := omega) [hg]

lemma lead_zero {j m n : ℕ} (h : leadLen j m ≤ n) : lead j m n = 0 := if_pos h
lemma a_zero {j m n : ℕ} (h : len j m ≤ n) : a j m n = 0 := by
  rw [a, lead_zero ((min_le_right _ _).trans h), rest, if_pos h, add_zero]
lemma len_le (j m : ℕ) : len j m ≤ terms j := by unfold len; /-> ⊢ (if m < modes j then min (length j m) (terms j) else 0) ≤ terms j -/ split_ifs <;> omega
lemma a_late {j m n : ℕ} (h : terms j ≤ n) : a j m n = 0 := a_zero ((len_le j m).trans h)

macro "ring_table" j:term:max A:ident : tactic => `(tactic| (
  intro m n h1 h2
  have e : ∀ m n, rest $j m n = $A n m := fun m n => by
    by_cases h : len $j m ≤ n
    · rw [rest, if_pos h, $A:ident, if_pos h]
    · simp [rest, h]
  simp only [stepOf, fold, sev, e]
  rw [$A:ident, if_neg h1, if_neg h2]
  simp only [factor, trim_eq]))

lemma rest_rec {j : ℕ} (hj : j < 7) : ∀ m n, ¬len j m ≤ n → ¬n < 2 →
    rest j m n = (stepOf j (rest j) m n + if leadReach j m ≤ n then 0 else miss j m n) / ((n * (n - 1) : ℕ) : ℝ) := by
  interval_cases j
  --> hj : 0 < 7
  --> ⊢ ∀ (m n : ℕ), ¬len 0 m ≤ n → ¬n < 2 → rest 0 m n = (stepOf 0 (rest 0) m n + if leadReach 0 m ≤ n then 0 else miss 0 m n) / ↑(n * (n - 1))
  · ring_table 0 A0
  --> hj : 1 < 7
  --> ⊢ ∀ (m n : ℕ), ¬len 1 m ≤ n → ¬n < 2 → rest 1 m n = (stepOf 1 (rest 1) m n + if leadReach 1 m ≤ n then 0 else miss 1 m n) / ↑(n * (n - 1))
  · ring_table 1 A1
  --> hj : 2 < 7
  --> ⊢ ∀ (m n : ℕ), ¬len 2 m ≤ n → ¬n < 2 → rest 2 m n = (stepOf 2 (rest 2) m n + if leadReach 2 m ≤ n then 0 else miss 2 m n) / ↑(n * (n - 1))
  · ring_table 2 A2
  --> hj : 3 < 7
  --> ⊢ ∀ (m n : ℕ), ¬len 3 m ≤ n → ¬n < 2 → rest 3 m n = (stepOf 3 (rest 3) m n + if leadReach 3 m ≤ n then 0 else miss 3 m n) / ↑(n * (n - 1))
  · ring_table 3 A3
  --> hj : 4 < 7
  --> ⊢ ∀ (m n : ℕ), ¬len 4 m ≤ n → ¬n < 2 → rest 4 m n = (stepOf 4 (rest 4) m n + if leadReach 4 m ≤ n then 0 else miss 4 m n) / ↑(n * (n - 1))
  · ring_table 4 A4
  --> hj : 5 < 7
  --> ⊢ ∀ (m n : ℕ), ¬len 5 m ≤ n → ¬n < 2 → rest 5 m n = (stepOf 5 (rest 5) m n + if leadReach 5 m ≤ n then 0 else miss 5 m n) / ↑(n * (n - 1))
  · ring_table 5 A5
  --> hj : 6 < 7
  --> ⊢ ∀ (m n : ℕ), ¬len 6 m ≤ n → ¬n < 2 → rest 6 m n = (stepOf 6 (rest 6) m n + if leadReach 6 m ≤ n then 0 else miss 6 m n) / ↑(n * (n - 1))
  · ring_table 6 A6

lemma a_rec {j m k : ℕ} (hj : j < 7) (h : k + 2 < len j m) : wanted j m (k + 2) = (k + 2) * (k + 1) * a j m (k + 2) := by
  have : (if leadReach j m ≤ k + 2 then 0 else miss j m (k + 2)) = miss j m (k + 2) := ite_eq_right_iff.2 fun h => by
    --> h : leadReach j m ≤ k + 2  ⊢ 0 = miss j m (k + 2)
    rw [miss_eq, stepOf_zero (leadLen j) (fun _ _ => lead_zero) h, lead_zero (by rw [leadReach] at h; omega)]; /-> ⊢ 0 = 0 - ↑((k + 2) * (k + 2 - 1)) * 0 -/ simp
  rw [wanted_eq, stepOf_add, a, rest_rec hj m _ h.not_ge (by omega), this, miss_eq, show k + 2 - 1 = k + 1 from rfl]
  --> ⊢ stepOf j (lead j) m (k + 2) + stepOf j (rest j) m (k + 2) = (↑k + 2) * (↑k + 1) * (lead j m (k + 2) + (stepOf j (rest j) m (k + 2) + (stepOf j (lead j) m (k + 2) - ↑((k + 2) * (k + 1)) * lead j m (k + 2))) / ↑((k + 2) * (k + 1)))
  push_cast; field_simp; /-> ⊢ … = (↑k + 2) * (↑k + 1) * lead j m (k + 2) + (stepOf j (rest j) m (k + 2) + (stepOf j (lead j) m (k + 2) - (↑k + 2) * (↑k + 1) * lead j m (k + 2))) -/ ring

def poly (j m : ℕ) : ℝ[X] := ∑ n ∈ range (len j m), monomial n (a j m n)

@[simp] lemma poly_coeff (j m n : ℕ) : (poly j m).coeff n = a j m n := by
  simp only [poly, finsetSum_coeff, coeff_monomial, sum_ite_eq', mem_range, ite_eq_left_iff, not_lt]
  --> ⊢ len j m ≤ n → 0 = Numerics.a j m n
  exact fun h => (a_zero h).symm

def resPoly (j m : ℕ) : ℝ[X] :=
  C ((p j : ℝ) ^ 2 * m ^ 2) * poly j m - euler (euler (poly j m))
  + C (p j * kappa * exp (centre j)) *
    (C 2 * ((1 + X) ^ (p j + 1) * derivative (poly j m)) + C (p j : ℝ) * ((1 + X) ^ p j * poly j m))
  + C ((p j : ℝ) ^ 2 * exp (centre j) / 2) *
    ((1 + X) ^ p j * (poly j (below m) + poly j (m + 1)) - C (2 * Z) * ((1 + X) ^ p j * poly j m))

lemma resPoly_coeff (hz : 0 < zd) {j : ℕ} (hf : Factors j) (m k : ℕ) :
    (resPoly j m).coeff k = wanted j m (k + 2) - (k + 2) * (k + 1) * a j m (k + 2) := by
  have s5 : ∑ i ∈ range (min (p j + 2) (k + 2)), own j k i * a j m (k + 1 - i) =
      2 * ∑ i ∈ range (min (p j + 1 + 1) (k + 1)), binom (p j + 1) i * (a j m (k - i + 1) * ((k - i : ℕ) + 1))
      + p j * ∑ i ∈ range (min (p j + 1) (k + 1)), binom (p j) i * a j m (k - i) := by
    simp only [own, add_mul, sum_add_distrib, Finset.mul_sum]
    --> ⊢ ∑ x ∈ range (min (p j + 2) (k + 2)), ↑(2 * (k + 1 - x)) * binom (p j + 1) x * a j m (k + 1 - x) + ∑ x ∈ range (min (p j + 2) (k + 2)), (if x = 0 then 0 else ↑(p j) * binom (p j) (x - 1)) * a j m (k + 1 - x) = ∑ i ∈ range (min (p j + 1 + 1) (k + 1)), 2 * (binom (p j + 1) i * …) + ∑ i ∈ range (min (p j + 1) (k + 1)), ↑(p j) * (binom (p j) i * a j m (k - i))
    congr 1
    --> ⊢ ∑ x ∈ range (min (p j + 2) (k + 2)), ↑(2 * (k + 1 - x)) * binom (p j + 1) x * a j m (k + 1 - x) = ∑ i ∈ range (min (p j + 1 + 1) (k + 1)), 2 * (binom (p j + 1) i * (a j m (k - i + 1) * (↑(k - i) + 1)))
    · rw [← sum_extend (a := min (p j + 1 + 1) (k + 1)) (by omega) fun i _ _ => by simp [show k + 1 - i = 0 by omega]]
      --> ⊢ ∑ i ∈ range (min (p j + 1 + 1) (k + 1)), ↑(2 * (k + 1 - i)) * binom (p j + 1) i * a j m (k + 1 - i) = …
      refine sum_congr rfl fun i hi => ?_
      --> i : ℕ;  hi : i ∈ range (min (p j + 1 + 1) (k + 1))
      --> ⊢ ↑(2 * (k + 1 - i)) * binom (p j + 1) i * a j m (k + 1 - i) = 2 * (binom (p j + 1) i * (a j m (k - i + 1) * (↑(k - i) + 1)))
      rw [show k + 1 - i = k - i + 1 by have := mem_range.1 hi; omega]; push_cast; /-> ⊢ 2 * (↑(k - i) + 1) * binom (p j + 1) i * a j m (k - i + 1) = … -/ ring
    --> ⊢ ∑ x ∈ range (min (p j + 2) (k + 2)), (if x = 0 then 0 else ↑(p j) * binom (p j) (x - 1)) * a j m (k + 1 - x) = ∑ i ∈ range (min (p j + 1) (k + 1)), ↑(p j) * (binom (p j) i * a j m (k - i))
    · rw [show min (p j + 2) (k + 2) = min (p j + 1) (k + 1) + 1 by omega, sum_range_succ']
      --> ⊢ ∑ k_1 ∈ range (min (p j + 1) (k + 1)), (if k_1 + 1 = 0 then 0 else ↑(p j) * binom (p j) (k_1 + 1 - 1)) * a j m (k + 1 - (k_1 + 1)) + (if 0 = 0 then 0 else ↑(p j) * binom (p j) (0 - 1)) * a j m (k + 1 - 0) = …
      simp [mul_assoc]
  simp only [wanted_eq, stepOf, fold_eq, sevens, zn_ite, Nat.add_sub_cancel, show k + 2 - 1 = k + 1 from rfl, show 2 * (k + 2) - 3 = 2 * k + 1 by omega]
  rw [s5, hf.1, hf.2]
  simp only [resPoly, coeff_add, coeff_sub, coeff_C_mul, coeff_euler, coeff_binom, coeff_derivative, poly_coeff, Z]
  generalize (∑ i ∈ range (min (p j + 1 + 1) (k + 1)), binom (p j + 1) i * (a j m (k - i + 1) * ((k - i : ℕ) + 1)) : ℝ) = y
  --> y : ℝ  ⊢ (long)
  push_cast; field_simp; ring

/-- Derivative `d`, with respect to t, of the polynomial. -/
def wave (j m d : ℕ) (t : ℝ) : ℝ := (euler^[d] (poly j m)).eval (xAt j t) / (p j : ℝ) ^ d

lemma wave_deriv (j m d : ℕ) (t : ℝ) : HasDerivAt (wave j m d) (wave j m (d + 1) t) t := by
  have : HasDerivAt (xAt j) _ t := (((hasDerivAt_id' t).sub_const (centre j)).div_const (p j : ℝ)).exp.sub_const 1
  --> this : HasDerivAt (xAt j) (rexp ((t - centre j) / ↑(p j)) * (1 / ↑(p j))) t
  refine ((((euler^[d] (poly j m)).hasDerivAt _).comp t this).div_const ((p j : ℝ) ^ d)).congr_deriv ?_
  --> ⊢ eval (xAt j t) (derivative (euler^[d] (poly j m))) * (rexp ((t - centre j) / ↑(p j)) * (1 / ↑(p j))) / ↑(p j) ^ d = wave j m (d + 1) t
  simp only [wave, Function.iterate_succ_apply', euler, eval_mul, eval_add, eval_one, eval_X, xAt]; /-> ⊢ eval (rexp ((t - centre j) / ↑(p j)) - 1) (derivative (euler^[d] (poly j m))) * … / ↑(p j) ^ d = (1 + (rexp ((t - centre j) / ↑(p j)) - 1)) * eval (rexp ((t - centre j) / ↑(p j)) - 1) (derivative (euler^[d] (poly j m))) / ↑(p j) ^ (d + 1) -/ ring

lemma wave_jet (j m : ℕ) : Jet (wave j m 0) (wave j m 1) (wave j m 2) :=
  ⟨wave_deriv j m 0, wave_deriv j m 1, continuous_iff_continuousAt.2 fun t => (wave_deriv j m 2 t).continuousAt⟩

lemma wave_high {j m : ℕ} (h : modes j ≤ m) (d : ℕ) (t : ℝ) : wave j m d t = 0 := by
  simp [wave, poly, len, h.not_gt, Function.iterate_fixed (show euler 0 = 0 by simp [euler])]

lemma euler_edge {j s m L : ℕ} (h0 : stop j s ≠ 0) (hL : len j m ≤ L) {d : ℕ} (hd : d < 3) :
    (euler^[d] (poly j m)).eval (1 / stop j s) = ∑ n ∈ range L, edgeFactor j s d n * a j m n * (1 / stop j s) ^ n := by
  have key : ∀ P : ℝ[X], (∀ n, P.coeff n = edgeFactor j s d n * a j m n) →
      P.eval (1 / stop j s) = ∑ n ∈ range L, edgeFactor j s d n * a j m n * (1 / stop j s) ^ n := fun P h => by
    --> P : ℝ[X];  h : ∀ (n : ℕ), P.coeff n = edgeFactor j s d n * a j m n
    --> ⊢ eval (1 / stop j s) P = ∑ n ∈ range L, edgeFactor j s d n * a j m n * (1 / stop j s) ^ n
    simp only [eval_upto (P := P) (L := L) fun n hn => by rw [h, a_zero (hL.trans hn), mul_zero], h]
  simp only [edgeFactor] at key ⊢
  --> key : ∀ (P : ℝ[X]), (∀ (n : ℕ), P.coeff n = (if d = 0 then 1 else if d = 1 then (1 + stop j s) * ↑n else (1 + stop j s) * ↑n + (1 + stop j s) * (1 + stop j s) * ↑n * (↑n - 1)) * a j m n) → eval (1 / stop j s) P = ∑ n ∈ range L, (if d = 0 then 1 else if d = 1 then (1 + stop j s) * ↑n else (1 + stop j s) * ↑n + (1 + stop j s) * (1 + stop j s) * ↑n * (↑n - 1)) * Numerics.a j m n * (1 / stop j s) ^ n
  --> ⊢ … = ∑ n ∈ range L, (if d = 0 then 1 else if d = 1 then (1 + stop j s) * ↑n else (1 + stop j s) * ↑n + (1 + stop j s) * (1 + stop j s) * ↑n * (↑n - 1)) * a j m n * (1 / stop j s) ^ n
  generalize stop j s = k at h0 key
  --> k : ℝ;  h0 : k ≠ 0
  --> key : ∀ (P : ℝ[X]), (∀ (n : ℕ), P.coeff n = (if d = 0 then 1 else if d = 1 then (1 + k) * ↑n else (1 + k) * ↑n + (1 + k) * (1 + k) * ↑n * (↑n - 1)) * a j m n) → eval (1 / k) P = ∑ n ∈ range L, (if d = 0 then 1 else if d = 1 then (1 + k) * ↑n else (1 + k) * ↑n + (1 + k) * (1 + k) * ↑n * (↑n - 1)) * Numerics.a j m n * (1 / k) ^ n
  --> ⊢ eval (1 / k) (euler^[d] (poly j m)) = ∑ n ∈ range L, (if d = 0 then 1 else if d = 1 then (1 + k) * ↑n else (1 + k) * ↑n + (1 + k) * (1 + k) * ↑n * (↑n - 1)) * a j m n * (1 / k) ^ n
  obtain rfl | rfl | rfl : d = 0 ∨ d = 1 ∨ d = 2 := by omega
  --> ⊢ eval (1 / k) (euler^[0] (poly j m)) = ∑ n ∈ range L, (if 0 = 0 then 1 else if 0 = 1 then (1 + k) * ↑n else …) * a j m n * (1 / k) ^ n
  · exact key _ (by simp)
  --> ⊢ eval (1 / k) (euler^[1] (poly j m)) = ∑ n ∈ range L, (if 1 = 0 then 1 else if 1 = 1 then (1 + k) * ↑n else …) * a j m n * (1 / k) ^ n
  · rw [← key (C (1 + k) * (X * derivative (poly j m)))]
    --> ⊢ eval (1 / k) (euler^[1] (poly j m)) = eval (1 / k) (C (1 + k) * (X * derivative (poly j m)))
    · simp [euler]; field_simp; /-> ⊢ (k + 1) * eval (1 / k) (derivative (poly j m)) = eval (1 / k) (derivative (poly j m)) * (1 + k) -/ ring
    --> ⊢ ∀ (n : ℕ), (C (1 + k) * (X * derivative (poly j m))).coeff n = …
    · intro n; simp only [coeff_C_mul, coeff_xd, poly_coeff, one_ne_zero, if_true, if_false]; /-> n : ℕ  ⊢ (1 + k) * (↑n * a j m n) = (1 + k) * ↑n * a j m n -/ ring
  --> ⊢ eval (1 / k) (euler^[2] (poly j m)) = ∑ n ∈ range L, (if 2 = 0 then 1 else if 2 = 1 then (1 + k) * ↑n else …) * a j m n * (1 / k) ^ n
  · rw [← key (C ((1 + k) ^ 2) * (X * derivative (X * derivative (poly j m))) - C (k * (1 + k)) * (X * derivative (poly j m)))]
    --> ⊢ eval (1 / k) (euler^[2] (poly j m)) = eval (1 / k) (C ((1 + k) ^ 2) * (X * derivative (X * derivative (poly j m))) - C (k * (1 + k)) * (X * derivative (poly j m)))
    · simp [euler]; field_simp; /-> ⊢ (k + 1) * (k * eval (1 / k) (derivative (poly j m)) + (k + 1) * eval (1 / k) (derivative (derivative (poly j m)))) = (1 + k) * ((1 + k) * (k * eval (1 / k) (derivative (poly j m)) + eval (1 / k) (derivative (derivative (poly j m)))) - k ^ 2 * eval (1 / k) (derivative (poly j m))) -/ ring
    --> ⊢ ∀ (n : ℕ), (C ((1 + k) ^ 2) * (X * derivative (X * derivative (poly j m))) - C (k * (1 + k)) * (X * derivative (poly j m))).coeff n = …
    · intro n
      --> n : ℕ
      simp only [coeff_sub, coeff_C_mul, coeff_xd, poly_coeff, OfNat.ofNat_ne_zero, OfNat.ofNat_ne_one, if_false]; /-> ⊢ (1 + k) ^ 2 * (↑n * (↑n * a j m n)) - k * (1 + k) * (↑n * a j m n) = ((1 + k) * ↑n + (1 + k) * (1 + k) * ↑n * (↑n - 1)) * a j m n -/ ring

lemma sum_head (g : ℕ → ℝ) {a b : ℕ} (h : a ≤ b) : ∑ i ∈ range a, g i = ∑ i ∈ range b, if i < a then g i else 0 := by
  rw [← sum_extend h fun i hi _ => if_neg hi.not_gt]
  exact sum_congr rfl fun i hi => (if_pos (mem_range.1 hi)).symm

lemma wave_edge {j s : ℕ} (h : Shaped j) (hs : s < 2) (m : ℕ) {d : ℕ} (hd : d < 3) :
    wave j m d (joint (j + s)) = ringEdge j m s d + common m (j + s) d := by
  obtain ⟨h0, hx⟩ : stop j s ≠ 0 ∧ xAt j (joint (j + s)) = 1 / stop j s := by
    interval_cases s
    --> hs : 0 < 2  ⊢ stop j 0 ≠ 0 ∧ xAt j (joint (j + 0)) = 1 / stop j 0
    exacts [⟨by linarith [h.2.1], (xAt_joint h).1⟩, ⟨h.2.2.1.ne', (xAt_joint h).2⟩]
  have hp := h.1
  --> hp : 0 < p j
  have pw : ∀ n i, (1 / stop j s) ^ n = stop j s ^ i / stop j s ^ (n + i) := fun n i => by rw [pow_add, one_div_pow]; /-> n i : ℕ  ⊢ 1 / stop j s ^ n = stop j s ^ i / (stop j s ^ n * stop j s ^ i) -/ field_simp
  have k1 : ∑ n ∈ range (32 * (len j m / 32 + 1) + exactTerms j m s),
      (if n < exactTerms j m s then edgeFactor j s d n * lead j m n * (1 / stop j s) ^ n else 0) =
      exactEdge m j s d / stop j s ^ exactTerms j m s := by
    rw [← sum_head _ (by omega), exactEdge, sum_div]
    --> ⊢ ∑ i ∈ range (exactTerms j m s), edgeFactor j s d i * lead j m i * (1 / stop j s) ^ i = ∑ i ∈ range (exactTerms j m s), lead j m i * edgeFactor j s d i * grow j s (exactTerms j m s - i) / stop j s ^ exactTerms j m s
    refine sum_congr rfl fun n hn => ?_
    --> n : ℕ;  hn : n ∈ range (exactTerms j m s)
    --> ⊢ edgeFactor j s d n * lead j m n * (1 / stop j s) ^ n = lead j m n * edgeFactor j s d n * grow j s (exactTerms j m s - n) / stop j s ^ exactTerms j m s
    rw [pw n (exactTerms j m s - n), Nat.add_sub_cancel' (mem_range.1 hn).le, grow]; /-> ⊢ edgeFactor j s d n * lead j m n * (stop j s ^ (exactTerms j m s - n) / stop j s ^ exactTerms j m s) = lead j m n * edgeFactor j s d n * stop j s ^ (exactTerms j m s - n) / stop j s ^ exactTerms j m s -/ ring
  have k2 : ∑ n ∈ range (32 * (len j m / 32 + 1) + exactTerms j m s), edgeFactor j s d n * inexact j m s n * (1 / stop j s) ^ n =
      ∑ b ∈ range (len j m / 32 + 1), shrink j s b * ∑ i ∈ range 32, inexact j m s (32 * b + i) * edgeWeight j s d (32 * b + i) := by
    rw [← sum_extend (Nat.le_add_right _ _) fun n hn _ => by
      --> n : ℕ;  hn : 32 * (len j m / 32 + 1) ≤ n;  x✝ : n < 32 * (len j m / 32 + 1) + exactTerms j m s
      --> ⊢ edgeFactor j s d n * inexact j m s n * (1 / stop j s) ^ n = 0
      have : len j m ≤ n := by omega
      simp [inexact, a_zero this, rest, this], ← blocks]
    --> ⊢ ∑ b ∈ range (len j m / 32 + 1), ∑ i ∈ range 32, edgeFactor j s d (32 * b + i) * inexact j m s (32 * b + i) * (1 / stop j s) ^ (32 * b + i) = …
    refine sum_congr rfl fun b _ => ?_
    --> b : ℕ;  x✝ : b ∈ range (len j m / 32 + 1)
    --> ⊢ ∑ i ∈ range 32, edgeFactor j s d (32 * b + i) * inexact j m s (32 * b + i) * (1 / stop j s) ^ (32 * b + i) = shrink j s b * ∑ i ∈ range 32, inexact j m s (32 * b + i) * edgeWeight j s d (32 * b + i)
    rw [Finset.mul_sum]
    --> ⊢ … = ∑ i ∈ range 32, shrink j s b * (inexact j m s (32 * b + i) * edgeWeight j s d (32 * b + i))
    refine sum_congr rfl fun i hi => ?_
    --> i : ℕ;  hi : i ∈ range 32
    --> ⊢ edgeFactor j s d (32 * b + i) * inexact j m s (32 * b + i) * (1 / stop j s) ^ (32 * b + i) = shrink j s b * (inexact j m s (32 * b + i) * edgeWeight j s d (32 * b + i))
    rw [mem_range] at hi
    --> hi : i < 32
    rw [pw _ (32 - (32 * b + i) % 32), show 32 * b + i + (32 - (32 * b + i) % 32) = 32 * b + 32 by omega, shrink, edgeWeight]; /-> ⊢ … * (stop j s ^ (32 - (32 * b + i) % 32) / stop j s ^ (32 * b + 32)) = 1 / stop j s ^ (32 * b + 32) * (inexact j m s (32 * b + i) * (edgeFactor j s d (32 * b + i) * stop j s ^ (32 - (32 * b + i) % 32))) -/ ring
  have k3 : ∀ n, edgeFactor j s d n * a j m n * (1 / stop j s) ^ n =
      (if n < exactTerms j m s then edgeFactor j s d n * lead j m n * (1 / stop j s) ^ n else 0)
        + edgeFactor j s d n * inexact j m s n * (1 / stop j s) ^ n := fun n => by
    --> n : ℕ
    --> ⊢ edgeFactor j s d n * a j m n * (1 / stop j s) ^ n = (if n < exactTerms j m s then edgeFactor j s d n * lead j m n * (1 / stop j s) ^ n else 0) + edgeFactor j s d n * inexact j m s n * (1 / stop j s) ^ n
    by_cases h1 : n < exactTerms j m s
    --> h1 : n < exactTerms j m s
    · rw [inexact, if_pos h1, if_pos (.inl h1), a]; /-> ⊢ edgeFactor j s d n * (lead j m n + rest j m n) * (1 / stop j s) ^ n = … + edgeFactor j s d n * rest j m n * (1 / stop j s) ^ n -/ ring
    --> h1 : ¬n < exactTerms j m s
    · by_cases h2 : leadLen j m ≤ n
      --> h2 : leadLen j m ≤ n
      · simp [inexact, h1, h2, a, lead_zero h2]
      --> h2 : ¬leadLen j m ≤ n
      · simp [inexact, h1, h2]
  rw [wave, hx, euler_edge (L := 32 * (len j m / 32 + 1) + exactTerms j m s) h0 (by omega) hd, sum_congr rfl fun n _ => k3 n,
    sum_add_distrib, k1, k2, ringEdge, divisor, grow, sub_div, mul_div_cancel_right₀ _ (by positivity)]
  ring

lemma shell_eq (j m : ℕ) (t : ℝ) :
    damp kappa (wave j m) 0 t = exp (-(kappa * exp t)) * ∑ n ∈ range (terms j), a j m n * xAt j t ^ n := by
  simp [damp_zero, wave, eval_upto (P := poly j m) (L := terms j) fun n hn => by simp [a_late hn]]

lemma shell_defect (hz : 0 < zd) (hκ : 0 ≤ kappa) {j : ℕ} (hj : j < 7) (hp : 0 < p j) (hf : Factors j) {s t u : ℝ}
    (h1 : s ≤ t) (h2 : t ≤ u) (m : ℕ) :
    |modeDefect kappa t (fun m => damp kappa (wave j m) 0 t) (fun m => damp kappa (wave j m) 2 t) m| ≤
      exp (-(kappa * exp s)) / (p j : ℝ) ^ 2 * ∑ i ∈ range (span j m),
        |wanted j m (len j m - 2 + i + 2)| * exp ((len j m - 2 + i : ℕ) * log (max |xAt j s| |xAt j u|)) := by
  have hx := abs_le_max_abs_abs (xAt_mono j h1) (xAt_mono j h2)
  --> hx : |xAt j t| ≤ max |xAt j s| |xAt j u|
  have e : exp t = exp (centre j) * (1 + xAt j t) ^ p j := by
    rw [xAt, add_sub_cancel, ← exp_nat_mul, ← exp_add]; congr 1; field_simp; /-> ⊢ t = centre j + (t - centre j) -/ ring
  have md : modeDefect kappa t (fun m => damp kappa (wave j m) 0 t) (fun m => damp kappa (wave j m) 2 t) m =
      exp (-(kappa * exp t)) / (p j : ℝ) ^ 2 * (resPoly j m).eval (xAt j t) := by
    rw [damp_defect]
    --> ⊢ rexp (-(kappa * rexp t)) * (↑m ^ 2 * wave j m 0 t - wave j m 2 t + rexp t * (kappa * (2 * wave j m 1 t + wave j m 0 t) + (wave j (if m = 0 then 1 else m - 1) 0 t + wave j (m + 1) 0 t) / 2 - attraction * wave j m 0 t)) = …
    generalize exp (-(kappa * exp t)) = y
    --> y : ℝ  ⊢ y * … = y / ↑(p j) ^ 2 * eval (xAt j t) (resPoly j m)
    have k : (euler (poly j m)).eval (xAt j t) = (1 + xAt j t) * (derivative (poly j m)).eval (xAt j t) := by simp [euler]
    simp only [wave, Function.iterate_succ, Function.iterate_zero, Function.comp, id, resPoly, eval_add, eval_sub, eval_mul,
      eval_C, eval_pow, eval_one, eval_X, k, e, Z_eq, below]
    generalize 1 + xAt j t = z
    --> z : ℝ  ⊢ (long)
    field_simp; ring
  have early : ∀ n ∈ range (len j m - 2), (resPoly j m).coeff n * xAt j t ^ n = 0 := fun n hn => by
    --> n : ℕ;  hn : n ∈ range (len j m - 2)  ⊢ (resPoly j m).coeff n * xAt j t ^ n = 0
    rw [resPoly_coeff hz hf, a_rec hj (by have := mem_range.1 hn; omega)]; /-> ⊢ ((↑n + 2) * (↑n + 1) * a j m (n + 2) - (↑n + 2) * (↑n + 1) * a j m (n + 2)) * xAt j t ^ n = 0 -/ simp
  have late : ∀ n, len j m - 2 + span j m ≤ n → (resPoly j m).coeff n = 0 := fun n hn => by
    --> n : ℕ;  hn : len j m - 2 + span j m ≤ n  ⊢ (resPoly j m).coeff n = 0
    rw [span] at hn
    --> hn : len j m - 2 + (max (len j m) (max (len j (below m)) (len j (m + 1))) + p j - (len j m - 2)) ≤ n
    rw [resPoly_coeff hz hf, wanted_eq, stepOf_zero (len j) (fun _ _ => a_zero) (by omega), a_zero (by omega)]; /-> ⊢ 0 - (↑n + 2) * (↑n + 1) * 0 = 0 -/ simp
  rw [md, abs_mul, abs_of_nonneg (by positivity), eval_upto late, sum_range_add, sum_eq_zero early, zero_add]
  --> ⊢ rexp (-(kappa * rexp t)) / ↑(p j) ^ 2 * |∑ x ∈ range (span j m), (resPoly j m).coeff (len j m - 2 + x) * xAt j t ^ (len j m - 2 + x)| ≤ …
  gcongr
  --> ⊢ |∑ x ∈ range (span j m), (resPoly j m).coeff (len j m - 2 + x) * xAt j t ^ (len j m - 2 + x)| ≤ ∑ i ∈ range (span j m), |wanted j m (len j m - 2 + i + 2)| * rexp (↑(len j m - 2 + i) * log (max |xAt j s| |xAt j u|))
  refine (abs_sum_le_sum_abs _ _).trans (sum_le_sum fun k _ => ?_)
  --> k : ℕ;  x✝ : k ∈ range (span j m)
  --> ⊢ |(resPoly j m).coeff (len j m - 2 + k) * xAt j t ^ (len j m - 2 + k)| ≤ |wanted j m (len j m - 2 + k + 2)| * rexp (↑(len j m - 2 + k) * log (max |xAt j s| |xAt j u|))
  rw [abs_mul, resPoly_coeff hz hf, a_zero (by omega), mul_zero, sub_zero]
  --> ⊢ |wanted j m (len j m - 2 + k + 2)| * |xAt j t ^ (len j m - 2 + k)| ≤ …
  exact mul_le_mul_of_nonneg_left (pow_le_exp hx _) (abs_nonneg _)

lemma shell_pos (hκ : 0 ≤ kappa) (hA : 0 < angles) (hM : headModes ≤ M) {j : ℕ} (h : Shaped j) (hT : headTerms j ≤ terms j)
    (hl : 0 ≤ 2 * least + wobble j) {s t u : ℝ} (j1 : joint j ≤ t) (j2 : t ≤ joint (j + 1)) (h1 : s ≤ t) (h2 : t ≤ u)
    (ok : failures j s u = 0) {θ : ℝ} (hW : W (-kappa ^ 2) t θ < 7) : 2 * least + wobble j ≤ syn M (fun m => damp kappa (wave j m) 0 t) θ := by
  obtain ⟨i, hi, near⟩ := angle_cell hA θ
  --> i : ℕ;  hi : i < angles
  --> near : ∀ (m : ℕ), |cos (↑m * θ) - cos (↑m * (↑i * (π / ↑angles)))| ≤ ↑m * (π / ↑angles)
  rw [show π / angles = step from (short_eq _).symm] at near
  --> near : ∀ (m : ℕ), |cos (↑m * θ) - cos (↑m * (↑i * step))| ≤ ↑m * step
  simp only [failures, short_eq, cosine, head, sum_eq_zero_iff, mem_range, ite_eq_left_iff, one_ne_zero, imp_false, not_not] at ok
  rcases ok i hi with ok | ok
  --> ok : 7 / rexp s - kappa ^ 2 * rexp s + Z + step ≤ cos (↑1 * (↑i * step))
  · have k1 := (abs_le.1 (near 1)).1
    --> k1 : -(↑1 * step) ≤ cos (↑1 * θ) - cos (↑1 * (↑i * step))
    simp only [Nat.cast_one, one_mul, Z_eq] at ok k1
    --> ok : 7 / rexp s - kappa ^ 2 * rexp s + attraction + step ≤ cos (↑i * step)
    --> k1 : -step ≤ cos θ - cos (↑i * step)
    have k2 : 7 / exp t ≤ 7 / exp s := by gcongr
    have k3 : kappa ^ 2 * exp s ≤ kappa ^ 2 * exp t := by gcongr
    have := (div_le_iff₀ (exp_pos t)).1 (show 7 / exp t ≤ cos θ - attraction + kappa ^ 2 * exp t by linarith)
    --> this : 7 ≤ (cos θ - attraction + kappa ^ 2 * rexp t) * rexp t
    unfold W at hW; /-> hW : rexp t * (cos θ - attraction) - -kappa ^ 2 * rexp t ^ 2 < 7 -/ linarith
  --> ok : (2 * least + wobble j) * rexp (kappa * rexp u) + tail j + step * ∑ x ∈ range headModes, ↑x * |half x * ∑ x_1 ∈ range (headTerms j), a j x x_1 * xAt j s ^ x_1| + (xAt j u - xAt j s) * ∑ x ∈ range (headTerms j), ↑x * max |xAt j s| |xAt j u| ^ (x - 1) * ∑ x_1 ∈ range headModes, |a j x_1 x| ≤ ∑ x ∈ range headModes, (half x * ∑ x_1 ∈ range (headTerms j), a j x x_1 * xAt j s ^ x_1) * cos (↑x * (↑i * step))
  have hx := abs_le_max_abs_abs (xAt_mono j h1) (xAt_mono j h2)
  --> hx : |xAt j t| ≤ max |xAt j s| |xAt j u|
  have hy := abs_le_max_abs_abs (xAt_mono j j1) (xAt_mono j j2)
  --> hy : |xAt j t| ≤ max |xAt j (joint j)| |xAt j (joint (j + 1))|
  rw [(xAt_joint h).1, (xAt_joint h).2] at hy
  --> hy : |xAt j t| ≤ max |1 / stop j 0| |1 / stop j 1|
  let v : ℝ → ℕ → ℝ := fun t m => ∑ n ∈ range (headTerms j), a j m n * xAt j t ^ n
  have k1 : |syn M (fun m => ∑ n ∈ range (terms j), a j m n * xAt j t ^ n) θ - syn headModes (v t) θ| ≤ tail j := by
    have : syn headModes (v t) θ = syn M (fun m => ∑ n ∈ range (terms j), if n < headTerms j ∧ m < headModes then a j m n * xAt j t ^ n else 0) θ := by
      rw [syn, sum_head _ hM]
      --> ⊢ (∑ i ∈ range M, if i < headModes then (if i = 0 then 1 / 2 else 1) * v t i * cos (↑i * θ) else 0) = …
      refine sum_congr rfl fun m _ => ?_
      --> m : ℕ;  x✝ : m ∈ range M
      --> ⊢ (if m < headModes then (if m = 0 then 1 / 2 else 1) * v t m * cos (↑m * θ) else 0) = (if m = 0 then 1 / 2 else 1) * … m * cos (↑m * θ)
      by_cases hm : m < headModes <;> simp only [hm, v, sum_head _ hT, and_true, and_false, if_true, if_false, sum_const_zero, mul_zero, zero_mul]
    rw [this, syn_sub]
    --> ⊢ |syn M (fun m => … - ∑ n ∈ range (terms j), if n < headTerms j ∧ m < headModes then a j m n * xAt j t ^ n else 0) θ| ≤ tail j
    simp only [tail, tailRow, short_eq, Finset.mul_sum, ← sum_sub_distrib]
    --> ⊢ |syn M (fun m => ∑ x ∈ range (terms j), (a j m x * xAt j t ^ x - if x < headTerms j ∧ m < headModes then a j m x * xAt j t ^ x else 0)) θ| ≤ ∑ n ∈ range (terms j), ∑ i ∈ range M, rexp (↑n * log (max |1 / stop j 0| |1 / stop j 1|)) * if n < headTerms j ∧ i < headModes then 0 else |a j i n|
    rw [sum_comm]
    --> ⊢ … ≤ ∑ y ∈ range M, ∑ x ∈ range (terms j), rexp (↑x * …) * if x < headTerms j ∧ y < headModes then 0 else |a j y x|
    refine syn_le (fun m => (abs_sum_le_sum_abs _ _).trans (sum_le_sum fun n _ => ?_)) θ
    --> m n : ℕ;  x✝ : n ∈ range (terms j)
    --> ⊢ |a j m n * xAt j t ^ n - if n < headTerms j ∧ m < headModes then a j m n * xAt j t ^ n else 0| ≤ rexp (↑n * …) * if n < headTerms j ∧ m < headModes then 0 else |a j m n|
    split_ifs
    --> h✝ : n < headTerms j ∧ m < headModes
    --> ⊢ |a j m n * xAt j t ^ n - a j m n * xAt j t ^ n| ≤ rexp (↑n * log (max |1 / stop j 0| |1 / stop j 1|)) * 0
    · simp
    --> h✝ : ¬(n < headTerms j ∧ m < headModes)
    --> ⊢ |a j m n * xAt j t ^ n - 0| ≤ rexp (↑n * log (max |1 / stop j 0| |1 / stop j 1|)) * |a j m n|
    · rw [sub_zero, abs_mul, mul_comm]; /-> ⊢ |xAt j t ^ n| * |a j m n| ≤ rexp (↑n * log (max |1 / stop j 0| |1 / stop j 1|)) * |a j m n| -/ exact mul_le_mul_of_nonneg_right (pow_le_exp hy n) (abs_nonneg _)
  have k2 : |syn headModes (v t) θ - syn headModes (v s) θ| ≤ (xAt j u - xAt j s) *
      ∑ n ∈ range (headTerms j), n * max |xAt j s| |xAt j u| ^ (n - 1) * ∑ m ∈ range headModes, |a j m n| := by
    simp only [syn_sub, v, Finset.mul_sum, ← sum_sub_distrib]
    --> ⊢ |syn headModes (fun m => ∑ x ∈ range (headTerms j), (a j m x * xAt j t ^ x - a j m x * xAt j s ^ x)) θ| ≤ ∑ x ∈ range (headTerms j), ∑ i ∈ range headModes, (xAt j u - xAt j s) * (↑x * max |xAt j s| |xAt j u| ^ (x - 1) * |a j i x|)
    rw [sum_comm]
    --> ⊢ … ≤ ∑ y ∈ range headModes, ∑ x ∈ range (headTerms j), (xAt j u - xAt j s) * (… * |a j y x|)
    refine syn_le (fun m => (abs_sum_le_sum_abs _ _).trans (sum_le_sum fun n _ => ?_)) θ
    --> m n : ℕ;  x✝ : n ∈ range (headTerms j)
    --> ⊢ |a j m n * xAt j t ^ n - a j m n * xAt j s ^ n| ≤ (xAt j u - xAt j s) * (↑n * max |xAt j s| |xAt j u| ^ (n - 1) * |a j m n|)
    have d : |xAt j t - xAt j s| ≤ xAt j u - xAt j s := by
      rw [abs_of_nonneg (sub_nonneg.2 (xAt_mono j h1))]; /-> ⊢ xAt j t - xAt j s ≤ xAt j u - xAt j s -/ linarith [xAt_mono j h2]
    have d0 := (abs_nonneg _).trans d
    --> d0 : 0 ≤ xAt j u - xAt j s
    have mx : max |xAt j t| |xAt j s| ≤ max |xAt j s| |xAt j u| := max_le hx (le_max_left _ _)
    rw [← mul_sub, abs_mul, mul_comm, ← mul_assoc, ← mul_assoc]
    --> ⊢ |xAt j t ^ n - xAt j s ^ n| * |a j m n| ≤ (xAt j u - xAt j s) * ↑n * max |xAt j s| |xAt j u| ^ (n - 1) * |a j m n|
    refine mul_le_mul_of_nonneg_right ((abs_pow_sub_pow_le _ _ _).trans ?_) (abs_nonneg _)
    --> ⊢ |xAt j t - xAt j s| * ↑n * max |xAt j t| |xAt j s| ^ (n - 1) ≤ …
    gcongr ?_ * _ * ?_ ^ _
  have k3 : |syn headModes (v s) θ - ∑ m ∈ range headModes, half m * v s m * cos (m * (i * step))| ≤
      step * ∑ m ∈ range headModes, m * |half m * v s m| := by
    rw [syn, ← sum_sub_distrib, Finset.mul_sum]
    --> ⊢ |∑ x ∈ range headModes, ((if x = 0 then 1 / 2 else 1) * v s x * cos (↑x * θ) - half x * v s x * cos (↑x * (↑i * step)))| ≤ ∑ i ∈ range headModes, step * (↑i * |half i * v s i|)
    refine (abs_sum_le_sum_abs _ _).trans (sum_le_sum fun m _ => ?_)
    --> m : ℕ;  x✝ : m ∈ range headModes
    --> ⊢ |(if m = 0 then 1 / 2 else 1) * v s m * cos (↑m * θ) - half m * v s m * cos (↑m * (↑i * step))| ≤ step * (↑m * |half m * v s m|)
    rw [← half, ← mul_sub, abs_mul]
    --> ⊢ |half m * v s m| * |cos (↑m * θ) - cos (↑m * (↑i * step))| ≤ step * (↑m * |half m * v s m|)
    linarith [mul_le_mul_of_nonneg_left (near m) (abs_nonneg (half m * v s m))]
  have k4 : (2 * least + wobble j) * exp (kappa * exp t) ≤ (2 * least + wobble j) * exp (kappa * exp u) := by gcongr
  simp only [shell_eq, ← syn_mul]
  --> ⊢ 2 * least + wobble j ≤ rexp (-(kappa * rexp t)) * syn M (fun m => ∑ n ∈ range (terms j), a j m n * xAt j t ^ n) θ
  rw [exp_neg, le_inv_mul_iff₀ (exp_pos _)]
  --> ⊢ rexp (kappa * rexp t) * (2 * least + wobble j) ≤ …
  linarith [(abs_le.1 k1).1, (abs_le.1 k2).1, (abs_le.1 k3).1]

end Numerics
end

/-! ## The steep supersolution, and putting the pieces together -/

noncomputable section
namespace Numerics
open Real Finset Barta Filter

lemma tangent {θ : ℝ} (h0 : 0 ≤ θ) (h1 : θ ≤ 1) (t l : ℝ) :
    exp (θ * t) ≤ (1 - θ) * exp (θ * l) + θ * (exp ((θ - 1) * l) * exp t) := by
  rw [← exp_add]
  --> ⊢ rexp (θ * t) ≤ (1 - θ) * rexp (θ * l) + θ * rexp ((θ - 1) * l + t)
  exact (congrArg exp (by simp only [smul_eq_mul]; ring)).trans_le
    (convexOn_exp.2 (Set.mem_univ (θ * l)) (Set.mem_univ ((θ - 1) * l + t)) (sub_nonneg.2 h1) h0 (by ring))

def family (i m : ℕ) (t : ℝ) : ℝ := weight i m * exp (exponent i m * t + beta * exp t)

def steep (m : ℕ) (t : ℝ) : ℝ := ∑ i ∈ range families, family i (min m (max M m0)) t

def Fit (i : ℕ) : Prop := 0 ≤ gamma i ∧ gamma i ≤ 1 ∧ ∀ m < max M m0 + 1, 0 < ratio i m ∧
  (m < m0 ∨ 0 < q0 i m ∧ 0 < q2 i m ∧ (0 ≤ q1 i m ∨ q1 i m ^ 2 ≤ 4 * q0 i m * q2 i m))

lemma weight_succ (i m : ℕ) : weight i (m + 1) = weight i m * ratio i m := by rw [weight]; /-> ⊢ (if m + 1 = 0 then eps * eta else weight i (m + 1 - 1) * ratio i (m + 1 - 1)) = weight i m * ratio i m -/ simp

lemma weight_pos (h0 : 0 < eps * eta) {i m : ℕ} (h : Fit i) (hm : m ≤ max M m0 + 1) : 0 < weight i m := by
  induction m with
  --> hm : 0 ≤ max M m0 + 1  ⊢ 0 < weight i 0
  | zero => rwa [weight, if_pos rfl]
  --> ih : m ≤ max M m0 + 1 → 0 < weight i m;  hm : m + 1 ≤ max M m0 + 1  ⊢ 0 < weight i (m + 1)
  | succ m ih => rw [weight_succ]; /-> ⊢ 0 < weight i m * ratio i m -/ exact mul_pos (ih (by omega)) (h.2.2 m hm).1

lemma family_le (h0 : 0 < eps * eta) {i m : ℕ} (h : Fit i) (h1 : m0 ≤ m + 1) (h2 : m + 1 ≤ max M m0) (t : ℝ) :
    (1 + exp t) * family i (m + 1) t + exp t * ((family i m t + family i (m + 1 + 1) t) / 2)
      + family i (m + 1) t * ((exponent i (m + 1) + beta * exp t) ^ 2 + beta * exp t) ≤ pot kappa (m + 1) t * family i (m + 1) t := by
  have r1 := (h.2.2 m (by omega)).1
  --> r1 : 0 < ratio i m
  obtain ⟨r2, q⟩ := h.2.2 (m + 1) (by omega)
  --> r2 : 0 < ratio i (m + 1)
  --> q : m + 1 < m0 ∨ 0 < q0 i (m + 1) ∧ 0 < q2 i (m + 1) ∧ (0 ≤ q1 i (m + 1) ∨ q1 i (m + 1) ^ 2 ≤ 4 * q0 i (m + 1) * q2 i (m + 1))
  obtain ⟨c0, c2, c1⟩ := q.resolve_left h1.not_gt
  --> c0 : 0 < q0 i (m + 1);  c2 : 0 < q2 i (m + 1)
  --> c1 : 0 ≤ q1 i (m + 1) ∨ q1 i (m + 1) ^ 2 ≤ 4 * q0 i (m + 1) * q2 i (m + 1)
  have q : 0 ≤ q0 i (m + 1) + q1 i (m + 1) * exp t + q2 i (m + 1) * exp t ^ 2 := by
    rcases c1 with c1 | c1
    --> c1 : 0 ≤ q1 i (m + 1)
    · positivity
    --> c1 : q1 i (m + 1) ^ 2 ≤ 4 * q0 i (m + 1) * q2 i (m + 1)
    · exact nonneg_of_mul_nonneg_right (by linarith only [c1, sq_nonneg (2 * q2 i (m + 1) * exp t + q1 i (m + 1))]) c2
  have e1 : family i m t = family i (m + 1) t * (1 / ratio i m * exp (gamma i * t)) := by
    rw [family, family, weight_succ, show exponent i m * t + beta * exp t = exponent i (m + 1) * t + beta * exp t + gamma i * t by
      simp only [exponent, Nat.cast_succ]; ring, exp_add _ (gamma i * t)]
    --> ⊢ weight i m * (rexp (exponent i (m + 1) * t + beta * rexp t) * rexp (gamma i * t)) = weight i m * ratio i m * rexp (exponent i (m + 1) * t + beta * rexp t) * …
    field_simp
  have e2 : exp t * family i (m + 1 + 1) t = family i (m + 1) t * (ratio i (m + 1) * exp ((1 - gamma i) * t)) := by
    rw [family, family, weight_succ i (m + 1), mul_left_comm, ← exp_add, mul_mul_mul_comm, ← exp_add]
    --> ⊢ weight i (m + 1) * ratio i (m + 1) * rexp (t + (exponent i (m + 1 + 1) * t + beta * rexp t)) = weight i (m + 1) * ratio i (m + 1) * rexp (exponent i (m + 1) * t + beta * rexp t + (1 - gamma i) * t)
    congr 2; simp only [exponent, Nat.cast_succ]; /-> ⊢ t + ((1 - gamma i * (↑m + 1 + 1 - ↑m0)) * t + beta * rexp t) = (1 - gamma i * (↑m + 1 - ↑m0)) * t + beta * rexp t + (1 - gamma i) * t -/ ring
  have t1 := mul_le_mul_of_nonneg_left (tangent h.1 h.2.1 t (touch i (m + 1) 1)) (show 0 ≤ exp t * (1 / ratio i m) by positivity)
  --> t1 : rexp t * (1 / ratio i m) * rexp (gamma i * t) ≤ rexp t * (1 / ratio i m) * ((1 - gamma i) * rexp (gamma i * touch i (m + 1) 1) + gamma i * (rexp ((gamma i - 1) * touch i (m + 1) 1) * rexp t))
  have t2 := mul_le_mul_of_nonneg_left (tangent (sub_nonneg.2 h.2.1) (sub_le_self _ h.1) t (touch i (m + 1) 0)) r2.le
  --> t2 : ratio i (m + 1) * rexp ((1 - gamma i) * t) ≤ ratio i (m + 1) * ((1 - (1 - gamma i)) * rexp ((1 - gamma i) * touch i (m + 1) 0) + (1 - gamma i) * (rexp ((1 - gamma i - 1) * touch i (m + 1) 0) * rexp t))
  rw [sub_sub_cancel_left] at t2
  --> t2 : … ≤ ratio i (m + 1) * (… + (1 - gamma i) * (rexp (-gamma i * touch i (m + 1) 0) * rexp t))
  simp only [q0, q1, q2, short_eq, Nat.add_sub_cancel, Z_eq] at q
  have key : 1 + exp t + (exp t * (1 / ratio i m * exp (gamma i * t)) + ratio i (m + 1) * exp ((1 - gamma i) * t)) / 2
      + ((exponent i (m + 1) + beta * exp t) ^ 2 + beta * exp t) ≤ pot kappa (m + 1) t := by
    unfold pot; /-> ⊢ … ≤ ↑(m + 1) ^ 2 - attraction * rexp t + kappa ^ 2 * rexp t ^ 2 -/ linarith only [q, t1, t2]
  have := mul_le_mul_of_nonneg_left key (show 0 ≤ family i (m + 1) t from (mul_pos (weight_pos h0 h (by omega)) (exp_pos _)).le)
  --> this : family i (m + 1) t * (1 + rexp t + (rexp t * (1 / ratio i m * rexp (gamma i * t)) + ratio i (m + 1) * rexp ((1 - gamma i) * t)) / 2 + ((exponent i (m + 1) + beta * rexp t) ^ 2 + beta * rexp t)) ≤ family i (m + 1) t * pot kappa (m + 1) t
  rw [e1]; /-> ⊢ (1 + rexp t) * family i (m + 1) t + rexp t * ((family i (m + 1) t * (1 / ratio i m * rexp (gamma i * t)) + family i (m + 1 + 1) t) / 2) + … ≤ … -/ linarith only [this, e2]

lemma steep_super (h0 : 0 < eps * eta) (hm : 0 < m0) (h : ∀ i < families, Fit i) : ∃ S1 S2, Super kappa m0 steep S1 S2 := by
  have e := fun t => (hasDerivAt_exp t).const_mul beta
  --> e : ∀ (t : ℝ), HasDerivAt (fun y => beta * rexp y) (beta * rexp t) t
  have d : ∀ i m t, HasDerivAt (family i m) (family i m t * (exponent i m + beta * exp t)) t := fun i m t =>
    (((hasDerivAt_const_mul (exponent i m)).fun_add (e t)).exp.const_mul (weight i m)).congr_deriv (by rw [family]; /-> i m : ℕ;  t : ℝ  ⊢ weight i m * (rexp (exponent i m * t + beta * rexp t) * (exponent i m + beta * rexp t)) = weight i m * rexp (exponent i m * t + beta * rexp t) * (exponent i m + beta * rexp t) -/ ring)
  have pos : ∀ i ∈ range families, ∀ m ≤ max M m0 + 1, ∀ t, 0 ≤ family i m t := fun i hi m hm t =>
    (mul_pos (weight_pos h0 (h i (mem_range.1 hi)) hm) (exp_pos _)).le
  refine ⟨fun m t => ∑ i ∈ range families, family i (min m (max M m0)) t * (exponent i (min m (max M m0)) + beta * exp t),
    fun m t => ∑ i ∈ range families, family i (min m (max M m0)) t * ((exponent i (min m (max M m0)) + beta * exp t) ^ 2 + beta * exp t),
    fun m => ⟨fun t => HasDerivAt.fun_sum fun i _ => d i _ t,
      fun t => HasDerivAt.fun_sum fun i _ => ((d i _ t).fun_mul ((e t).const_add _)).congr_deriv (by ring), by unfold family; /-> m : ℕ  ⊢ Continuous fun t => ∑ i ∈ range families, weight i (min m (max M m0)) * rexp (exponent i (min m (max M m0)) * t + beta * rexp t) * ((exponent i (min m (max M m0)) + beta * rexp t) ^ 2 + beta * rexp t) -/ fun_prop⟩,
    fun m t => sum_nonneg fun i hi => pos i hi _ (by omega) t, fun m h1 t => ?_⟩
  --> m : ℕ;  h1 : m0 ≤ m;  t : ℝ
  --> ⊢ steep m t + rexp t * ((steep (m - 1) t + steep (m + 1) t) / 2) + ∑ i ∈ range families, family i (min m (max M m0)) t * ((exponent i (min m (max M m0)) + beta * rexp t) ^ 2 + beta * rexp t) ≤ pot kappa m t * steep m t
  simp only [steep, ← sum_add_distrib, sum_div, mul_sum]
  --> ⊢ ∑ x ∈ range families, (family x (min m (max M m0)) t + rexp t * ((family x (min (m - 1) (max M m0)) t + family x (min (m + 1) (max M m0)) t) / 2) + family x (min m (max M m0)) t * ((exponent x (min m (max M m0)) + beta * rexp t) ^ 2 + beta * rexp t)) ≤ ∑ i ∈ range families, pot kappa m t * family i (min m (max M m0)) t
  refine sum_le_sum fun i hi => ?_
  --> i : ℕ;  hi : i ∈ range families
  --> ⊢ family i (min m (max M m0)) t + rexp t * ((family i (min (m - 1) (max M m0)) t + family i (min (m + 1) (max M m0)) t) / 2) + family i (min m (max M m0)) t * ((exponent i (min m (max M m0)) + beta * rexp t) ^ 2 + beta * rexp t) ≤ …
  obtain ⟨k, hk⟩ : ∃ k, min m (max M m0) = k + 1 := ⟨min m (max M m0) - 1, by omega⟩
  have p := fun m hm => pos i hi m hm t
  --> p : ∀ m ≤ max M m0 + 1, 0 ≤ family i m t
  have k1 : family i (min (m - 1) (max M m0)) t ≤ family i k t + family i (k + 1) t := by
    obtain e | e : min (m - 1) (max M m0) = k ∨ min (m - 1) (max M m0) = k + 1 := by omega
    all_goals rw [e]; linarith only [p k (by omega), p (k + 1) (by omega)]
  have k2 : family i (min (m + 1) (max M m0)) t ≤ family i (k + 1 + 1) t + family i (k + 1) t := by
    obtain e | e : min (m + 1) (max M m0) = k + 1 + 1 ∨ min (m + 1) (max M m0) = k + 1 := by omega
    all_goals rw [e]; linarith only [p (k + 1 + 1) (by omega), p (k + 1) (by omega)]
  have k3 : pot kappa (k + 1) t ≤ pot kappa m t := by unfold pot; gcongr; /-> ⊢ k + 1 ≤ m -/ omega
  rw [hk]
  --> ⊢ family i (k + 1) t + … + family i (k + 1) t * ((exponent i (k + 1) + beta * rexp t) ^ 2 + beta * rexp t) ≤ pot kappa m t * family i (k + 1) t
  linarith only [mul_le_mul_of_nonneg_right k3 (p (k + 1) (by omega)), mul_le_mul_of_nonneg_left (add_le_add k1 k2) (exp_pos t).le,
    family_le h0 (h i (mem_range.1 hi)) (m := k) (by omega) (by omega) t]

/-- The core, then the rings, and then zero. -/
def piece (m j d : ℕ) (t : ℝ) : ℝ := if j = 0 then core m d t else if j - 1 < J then wave (j - 1) m d t else 0

lemma piece_core (m : ℕ) : piece m 0 = core m := rfl
lemma piece_ring {j : ℕ} (hj : j < J) (m : ℕ) : piece m (j + 1) = wave j m := by ext; /-> x✝ : ℝ  ⊢ piece m (j + 1) x✝¹ x✝ = wave j m x✝¹ x✝ -/ simp [piece, hj]

/-- One twice differentiable function that is close to every piece. -/
lemma joined (hκ : 0 ≤ kappa) (hN : 2 ≤ N) (hNM : N ≤ M) (shape : ∀ j < J, Shaped j) :
    ∃ u : ℕ → ℕ → ℝ → ℝ, (∀ m, Jet (u m 0) (u m 1) (u m 2)) ∧ (∀ m, M ≤ m → ∀ d t, u m d t = 0) ∧
      (∀ t ≤ log r0, ∀ d < 3, ∀ m, u m d t = damp kappa (core m) d t) ∧
      ∀ j ≤ J, ∀ s t, joint j ≤ t → t ≤ joint J → (j < J → t ≤ joint (j + 1)) → s ≤ t →
        ∀ d < 3, ∀ m, |u m d t - damp kappa (piece m (j + 1)) d t| ≤ drift j m s := by
  have j0 : joint 0 = log r0 := by simp [joint]
  have mono : ∀ {i k}, i ≤ k → k ≤ J → joint i ≤ joint k := fun {i k} h => by
    --> i k : ℕ;  h : i ≤ k  ⊢ k ≤ J → joint i ≤ joint k
    induction k, h using Nat.le_induction with
    --> ⊢ i ≤ J → joint i ≤ joint i
    | base => exact fun _ => le_rfl
    --> ih : k ≤ J → joint i ≤ joint k  ⊢ k + 1 ≤ J → joint i ≤ joint (k + 1)
    | succ k _ ih => exact fun hk => (ih (by omega)).trans (joint_lt (shape k hk)).le
  have zero : Jet (fun _ => 0) (fun _ => 0) fun _ => 0 := by simpa using (core_jet 0).mul 0
  --> zero : Jet (fun x => 0) (fun x => 0) fun x => 0
  have jets : ∀ m j, Jet (piece m j 0) (piece m j 1) (piece m j 2) := fun m j => by
    --> m j : ℕ  ⊢ Jet (piece m j 0) (piece m j 1) (piece m j 2)
    unfold piece; split_ifs
    --> h✝ : j = 0  ⊢ Jet (fun t => core m 0 t) (fun t => core m 1 t) fun t => core m 2 t
    exacts [core_jet m, wave_jet _ m, zero]
  have high : ∀ m, M ≤ m → ∀ j d t, damp kappa (piece m j) d t = 0 := fun m hm j d t => by
    --> m : ℕ;  hm : M ≤ m;  j d : ℕ;  t : ℝ  ⊢ damp kappa (piece m j) d t = 0
    have : ∀ d, piece m j d t = 0 := fun d => by
      --> ⊢ piece m j d t = 0
      unfold piece; split_ifs with _ h
      --> _ : j = 0  ⊢ core m d t = 0
      · refine sum_eq_zero fun n hn => ?_
        --> n : ℕ;  hn : n ∈ range N  ⊢ ∑ k ∈ range N, (diff n)^[d] (f n m) k * basis n k (t - log r0) = 0
        rw [show f n m = 0 from funext fun k => f_zero (.inl (by have := mem_range.1 hn; /-> k : ℕ;  this : n < N  ⊢ n < m -/ omega)),
          Function.iterate_fixed (by ext; /-> ⊢ diff n 0 x✝ = 0 x✝ -/ simp [diff])]
        --> ⊢ ∑ k ∈ range N, 0 k * basis n k (t - log r0) = 0
        simp
      --> _ : ¬j = 0;  h : j - 1 < J  ⊢ wave (j - 1) m d t = 0
      exacts [wave_high ((shape _ h).2.2.2.trans hm) d t, rfl]
    simp [damp, scaled, this]
  have small : ∀ m, ∀ i ≤ J,
      ∑ d ∈ range 3, |damp kappa (piece m (i + 1)) d (joint i) - damp kappa (piece m i) d (joint i)| ≤ jump m i := by
    refine fun m i hi => (scaled_sub _ _ _ _ _).trans ?_
    --> m i : ℕ;  hi : i ≤ J
    --> ⊢ rexp (-(kappa * rexp (joint i))) * ((1 + |(-(kappa * rexp (joint i)))|) ^ 2 + |(-(kappa * rexp (joint i)))|) * ∑ d ∈ range 3, |piece m (i + 1) d (joint i) - piece m i d (joint i)| ≤ jump m i
    simp only [jump, k0, short_eq]
    --> ⊢ … ≤ rexp (-(kappa * rexp (joint i))) * (2 + kappa * rexp (joint i)) ^ 2 * ∑ d ∈ range 3, |(if i < J then ringEdge i m 0 d else 0) - if i = 0 then coreEdge m d else ringEdge (i - 1) m 1 d|
    have y : 0 ≤ kappa * exp (joint i) := by positivity
    rw [abs_neg, abs_of_nonneg y]
    --> ⊢ rexp (-(kappa * rexp (joint i))) * ((1 + kappa * rexp (joint i)) ^ 2 + kappa * rexp (joint i)) * … ≤ …
    refine mul_le_mul (mul_le_mul_of_nonneg_left (by linarith only [y]) (exp_pos _).le) (sum_congr rfl fun d hd => ?_).le
      (by positivity) (by positivity)
    --> d : ℕ;  hd : d ∈ range 3
    --> ⊢ |piece m (i + 1) d (joint i) - piece m i d (joint i)| = |(if i < J then ringEdge i m 0 d else 0) - if i = 0 then coreEdge m d else ringEdge (i - 1) m 1 d|
    rw [mem_range] at hd
    --> hd : d < 3
    have k1 : piece m (i + 1) d (joint i) = (if i < J then ringEdge i m 0 d else 0) + common m i d := by
      split_ifs with h
      --> h : i < J  ⊢ piece m (i + 1) d (joint i) = ringEdge i m 0 d + common m i d
      · rw [piece_ring h]; /-> ⊢ wave i m d (joint i) = ringEdge i m 0 d + common m i d -/ exact wave_edge (s := 0) (shape i h) two_pos m hd
      --> h : ¬i < J  ⊢ piece m (i + 1) d (joint i) = 0 + common m i d
      · simp [piece, common, h]
    have k2 : piece m i d (joint i) = (if i = 0 then coreEdge m d else ringEdge (i - 1) m 1 d) + common m i d := by
      rcases i with _ | i
      --> hi : 0 ≤ J;  y : 0 ≤ kappa * rexp (joint 0)
      --> k1 : piece m (0 + 1) d (joint 0) = (if 0 < J then ringEdge 0 m 0 d else 0) + common m 0 d
      --> ⊢ piece m 0 d (joint 0) = (if 0 = 0 then coreEdge m d else ringEdge (0 - 1) m 1 d) + common m 0 d
      · rw [j0]; /-> ⊢ piece m 0 d (log r0) = (if 0 = 0 then coreEdge m d else ringEdge (0 - 1) m 1 d) + common m 0 d -/ exact core_edge hN m hd
      --> hi : i + 1 ≤ J;  y : 0 ≤ kappa * rexp (joint (i + 1))
      --> k1 : piece m (i + 1 + 1) d (joint (i + 1)) = (if i + 1 < J then ringEdge (i + 1) m 0 d else 0) + common m (i + 1) d
      --> ⊢ piece m (i + 1) d (joint (i + 1)) = (if i + 1 = 0 then coreEdge m d else ringEdge (i + 1 - 1) m 1 d) + common m (i + 1) d
      · rw [piece_ring hi]; /-> ⊢ wave i m d (joint (i + 1)) = … -/ exact wave_edge (shape i hi) one_lt_two m hd
    rw [k1, k2, add_sub_add_right_eq_sub]
  choose u jet close using fun m => glue_decay (g := fun j => damp kappa (piece m j)) (fun j => damp_jet kappa (jets m j))
    joint (J + 1) (joint J - joint 0) m
  --> u : ℕ → ℕ → ℝ → ℝ;  jet : ∀ (m : ℕ), Jet (u m 0) (u m 1) (u m 2)
  --> close : ∀ (m j : ℕ), j ≤ J + 1 → ∀ (t : ℝ), (∀ i < j, joint i ≤ t ∧ t - joint i ≤ joint J - joint 0) → (∀ i < J + 1, j ≤ i → t ≤ joint i) → ∀ d < 3, |u m d t - damp kappa (piece m j) d t| ≤ (3 * (1 + ↑m) ^ 4 * (1 + (joint J - joint 0)) ^ 2 * ∑ i ∈ range j, rexp (↑m * joint i) * ∑ d ∈ range 3, |damp kappa (piece m (i + 1)) d (joint i) - damp kappa (piece m i) d (joint i)|) * rexp (-(↑m * t))
  refine ⟨fun m d t => if m < M then u m d t else 0, fun m => ?_, fun m hm d t => if_neg hm.not_gt, fun t ht d hd m => ?_,
    fun j hj s t h1 h2 h3 hs d hd m => ?_⟩ <;> by_cases hm : m < M <;> simp only [drift, jumps, hm, if_true, if_false]
  --> m : ℕ;  hm : m < M  ⊢ Jet (fun t => u m 0 t) (fun t => u m 1 t) fun t => u m 2 t
  · exact jet m
  --> m : ℕ;  hm : ¬m < M  ⊢ Jet (fun t => 0) (fun t => 0) fun t => 0
  · exact zero
  --> t : ℝ;  ht : t ≤ log r0;  d : ℕ;  hd : d < 3;  m : ℕ;  hm : m < M
  --> ⊢ u m d t = damp kappa (core m) d t
  · simpa [piece_core, sub_eq_zero] using close m 0 (by omega) t (by simp) (fun i hi h => (j0 ▸ ht).trans (mono h (by omega))) d hd
  --> t : ℝ;  ht : t ≤ log r0;  d : ℕ;  hd : d < 3;  m : ℕ;  hm : ¬m < M  ⊢ 0 = damp kappa (core m) d t
  · exact (high m (not_lt.1 hm) 0 d t).symm
  --> j : ℕ;  hj : j ≤ J;  s t : ℝ;  h1 : joint j ≤ t;  h2 : t ≤ joint J;  h3 : j < J → t ≤ joint (j + 1)
  --> hs : s ≤ t;  d : ℕ;  hd : d < 3;  m : ℕ;  hm : m < M
  --> ⊢ … ≤ (3 * (1 + ↑m) ^ 4 * (1 + (joint J - joint 0)) ^ 2 * ∑ i ∈ range (j + 1), rexp (↑m * joint i) * jump m i) * rexp (-(↑m * s))
  · have : ∀ i, 0 ≤ jump m i := fun i => by simp only [jump]; /-> i : ℕ  ⊢ 0 ≤ rexp (-(k0 * rexp (joint i))) * (2 + k0 * rexp (joint i)) ^ 2 * ∑ d ∈ range 3, |(if i < J then ringEdge i m 0 d else 0) - if i = 0 then coreEdge m d else ringEdge (i - 1) m 1 d| -/ positivity
    refine (close m (j + 1) (by omega) t
      (fun i hi => ⟨(mono (by omega) hj).trans h1, by linarith [mono i.zero_le (by omega)]⟩)
      (fun i hi h => (h3 (by omega)).trans (mono h (by omega))) d hd).trans
      (mul_le_mul (mul_le_mul_of_nonneg_left (sum_le_sum fun i hi => ?_) (by positivity)) (by gcongr) (exp_pos _).le
        (mul_nonneg (by positivity) (sum_nonneg fun i _ => mul_nonneg (exp_pos _).le (this i))))
    --> i : ℕ;  hi : i ∈ range (j + 1)
    --> ⊢ rexp (↑m * joint i) * ∑ d ∈ range 3, |damp kappa (piece m (i + 1)) d (joint i) - damp kappa (piece m i) d (joint i)| ≤ rexp (↑m * joint i) * jump m i
    exact mul_le_mul_of_nonneg_left (small m i (by have := mem_range.1 hi; omega)) (exp_pos _).le
  --> j : ℕ;  hj : j ≤ J;  s t : ℝ;  h1 : joint j ≤ t;  h2 : t ≤ joint J;  h3 : j < J → t ≤ joint (j + 1)
  --> hs : s ≤ t;  d : ℕ;  hd : d < 3;  m : ℕ;  hm : ¬m < M
  --> ⊢ |0 - damp kappa (piece m (j + 1)) d t| ≤ 0 * rexp (-(↑m * s))
  · simp [high m (not_lt.1 hm)]

theorem bounds (facts : Facts) {lower upper : ℝ} (hlo : lower ≤ -kappa ^ 2 - gap) (hup : -kappa ^ 2 + gap ≤ upper) :
    Claim lower ∧ ¬Claim upper := by
  obtain ⟨⟨hz, hJ, hJ7, hN, hNM, hr⟩, hgap, shape, H, ⟨hΛ, hm0, hΛc⟩, fit, first, coreRes, corePos, rim, ringRes,
    ⟨hA, hHM⟩, ringPos, -⟩ := facts
  --> hz : 0 < zd;  hJ : 0 < J;  hJ7 : J ≤ 7;  hN : 2 ≤ N;  hNM : N ≤ M;  hr : 0 < r0;  hgap : delta ≤ gap
  --> shape : ∀ j < J, 0 < p j ∧ stop j 0 < -1 ∧ 0 < stop j 1 ∧ modes j ≤ M
  --> H : 0 < sigma ∧ sigma ≤ 1 / 2 ∧ 0 < amp ∧ 0 < beta ∧ beta ≤ kappa ∧ 0 < eta ∧ 0 < far ∧ 0 < least ∧ 0 < eps ∧ dip * (B ^ 2 / (2 * sigma ^ 2) + kappa ^ 2) ≤ 1 ∧ 7 ≤ far * ((kappa ^ 2 - beta ^ 2) * far - B - 5 * beta) ∧ eta * rexp (beta * far) * (5 + (5 * beta + B) * far) ≤ 1 ∧ 4 * eps * (dip + 2 * far ^ 2) ≤ least ∧ far ≤ R ∧ dip ≤ R ^ 2
  --> hΛ : 0 < crude;  hm0 : (B + 2) ^ 2 / (4 * kappa ^ 2) + 3 ≤ ↑m0 ^ 2;  hΛc : 2 * crude * far ≤ least
  --> fit : ∀ i < families, 0 ≤ gamma i ∧ gamma i ≤ 1 ∧ ∀ m < max M m0 + 1, 0 < ratio i m ∧ (m < m0 ∨ 0 < q0 i m ∧ 0 < q2 i m ∧ (0 ≤ q1 i m ∨ q1 i m ^ 2 ≤ 4 * q0 i m * q2 i m))
  --> first : ∑ i ∈ range families, weight i m0 ≤ eps * eta / 2
  --> coreRes : ∀ m < M + 1, ∑ k ∈ range N, |source m k (N - 1)| ≤ if m < m0 then eps * (amp * sigma ^ 2 / 2 * rexp (sigma * joint 0)) / (2 * ↑m0) else min (crude * r0 / 4 ^ m) (∑ i ∈ range families, weight i m * rexp (exponent i m * joint 0))
  --> corePos : 2 * least * rexp (kappa * r0) + ∑ m ∈ range M, ∑ n ∈ range (N - 1), ∑ k ∈ range N, |f (n + 1) m k| ≤ f 0 0 0 / 2
  --> rim : wobble J + 2 * crude * R * (5 + (B + 2) * R + kappa ^ 2 * R ^ 2) < eps * (eta * R ^ 2 * rexp (beta * R))
  --> ringRes : ∀ j < J, ∀ m < M + 1, 0 < coarse j ∧ excesses j m = 0;  hA : 0 < angles
  --> hHM : headModes ≤ M
  --> ringPos : ∀ j < J, 0 < fine j ∧ headTerms j ≤ terms j ∧ ∀ i < fine j, failures j (node j (fine j) i) (node j (fine j) (i + 1)) = 0
  replace shape : ∀ j < J, Shaped j := shape
  replace fit : ∀ i < families, Fit i := fit
  replace H : Constants kappa eps sigma amp beta eta far least (joint J) := by rw [Constants, ← Z_eq]; exact H
  obtain ⟨hσ, hσ', hamp, hβ, hβκ, hη, -, hc, hε, -⟩ := id H
  --> hσ : 0 < sigma;  hσ' : sigma ≤ 1 / 2;  hamp : 0 < amp;  hβ : 0 < beta;  hβκ : beta ≤ kappa
  --> hη : 0 < eta;  hc : 0 < least;  hε : 0 < eps
  have hκ := hβ.le.trans hβκ
  --> hκ : 0 ≤ kappa
  have j0 : joint 0 = log r0 := by simp [joint]
  rw [B, Z_eq] at hm0 rim
  --> hm0 : (1 + |attraction| + 2) ^ 2 / (4 * kappa ^ 2) + 3 ≤ ↑m0 ^ 2
  --> rim : wobble J + 2 * crude * R * (5 + (1 + |attraction| + 2) * R + kappa ^ 2 * R ^ 2) < …
  have m1 : 0 < m0 := Nat.pos_of_ne_zero fun e => by
    --> e : m0 = 0  ⊢ False
    rw [e] at hm0; /-> hm0 : (1 + |attraction| + 2) ^ 2 / (4 * kappa ^ 2) + 3 ≤ ↑0 ^ 2 -/ exact hm0.not_gt (by rw [Nat.cast_zero, zero_pow two_ne_zero]; /-> ⊢ 0 < (1 + |attraction| + 2) ^ 2 / (4 * kappa ^ 2) + 3 -/ positivity)
  obtain ⟨S1, S2, super⟩ := steep_super (mul_pos hε hη) m1 fit
  --> S1 S2 : ℕ → ℝ → ℝ;  super : Super kappa m0 steep S1 S2
  obtain ⟨u, jet, off, inside, outside⟩ := joined hκ hN hNM shape
  --> u : ℕ → ℕ → ℝ → ℝ;  jet : ∀ (m : ℕ), Jet (u m 0) (u m 1) (u m 2)
  --> off : ∀ (m : ℕ), M ≤ m → ∀ (d : ℕ) (t : ℝ), u m d t = 0
  --> inside : ∀ t ≤ log r0, ∀ d < 3, ∀ (m : ℕ), u m d t = damp kappa (core m) d t
  --> outside : ∀ j ≤ J, ∀ (s t : ℝ), joint j ≤ t → t ≤ joint J → (j < J → t ≤ joint (j + 1)) → s ≤ t → ∀ d < 3, ∀ (m : ℕ), |u m d t - damp kappa (piece m (j + 1)) d t| ≤ drift j m s
  have cells : ∀ {j n t}, 0 < n → joint j ≤ t → t ≤ joint (j + 1) → ∃ i < n, node j n i ≤ t ∧ t ≤ node j n (i + 1) :=
    fun {j n t} hn h1 h2 => cell hn (by simpa [node] using h1) (h2.trans_eq (by rw [node, short_eq]; field_simp; /-> j n : ℕ;  t : ℝ;  hn : 0 < n;  h1 : joint j ≤ t;  h2 : t ≤ joint (j + 1)  ⊢ joint (j + 1) = joint j + (joint (j + 1) - joint j) -/ ring))
  have fall : ∀ t, exp (-(kappa * exp t)) ≤ 1 := fun t => exp_le_one_iff.2 (neg_nonpos.2 (by positivity))
  have inner : ∀ t ≤ log r0, ∀ θ, 2 * least * exp (kappa * r0) ≤ syn M (core · 0 t) θ ∧ 0 ≤ syn M (core · 0 t) θ ∧
      syn M (core · 0 t) θ ≤ f 0 0 0 := fun t h θ => by
    --> t : ℝ;  h : t ≤ log r0;  θ : ℝ
    --> ⊢ 2 * least * rexp (kappa * r0) ≤ syn M (fun x => core x 0 t) θ ∧ 0 ≤ syn M (fun x => core x 0 t) θ ∧ syn M (fun x => core x 0 t) θ ≤ f 0 0 0
    obtain ⟨k1, k2⟩ := abs_le.1 (core_near hN hNM h θ)
    --> k1 : -∑ m ∈ range M, ∑ n ∈ range (N - 1), ∑ k ∈ range N, |f (n + 1) m k| ≤ syn M (fun x => core x 0 t) θ - f 0 0 0 / 2
    --> k2 : syn M (fun x => core x 0 t) θ - f 0 0 0 / 2 ≤ ∑ m ∈ range M, ∑ n ∈ range (N - 1), ∑ k ∈ range N, |f (n + 1) m k|
    have : 0 ≤ 2 * least * exp (kappa * r0) := by positivity
    refine ⟨?_, ?_, ?_⟩ <;> linarith only [corePos, k1, k2, this]
  suffices h : Claim (-kappa ^ 2 - delta) ∧ ¬Claim (-kappa ^ 2 + delta) from
    ⟨claim_mono h.1 (by linarith only [hlo, hgap]), fun k => h.2 (claim_mono k (by linarith only [hup, hgap]))⟩
  refine enclose_modes (M := M) (u := (u · 0)) (u1 := (u · 1)) (u2 := (u · 2)) H hΛ hm0 hΛc super (fun t => ?_) jet
    (fun m hm t => ⟨off m hm _ t, off m hm _ t, off m hm _ t⟩) (fun t ht m hm => ?_) (fun t ht θ hW => ?_)
    ⟨wobble J, fun θ => ?_, rim⟩ (fun e he => ?_) ⟨f 0 0 0, ?_⟩ (by rw [delta, B, Z_eq])
  --> t : ℝ  ⊢ steep m0 t ≤ eps * eta / 2 * rexp (t + beta * rexp t)
  · simp only [steep, family, min_eq_left (le_max_right M m0), exponent, sub_self, mul_zero, sub_zero, one_mul, ← sum_mul]
    --> ⊢ (∑ i ∈ range families, weight i m0) * rexp (t + beta * rexp t) ≤ eps * eta / 2 * rexp (t + beta * rexp t)
    gcongr
  --> t : ℝ;  ht : t ≤ joint J;  m : ℕ;  hm : m ≤ M
  --> ⊢ |modeDefect kappa t (fun x => u x 0 t) (fun x => u x 2 t) m| ≤ if m < m0 then eps * (amp * sigma ^ 2 / 2 * rexp (sigma * t) + eta * rexp t ^ 2 * rexp (beta * rexp t)) / (2 * ↑m0) else min (crude * rexp t / 4 ^ m) (steep m t)
  · have wp : ∀ i ∈ range families, 0 ≤ weight i m := fun i hi =>
      (weight_pos (mul_pos hε hη) (fit i (mem_range.1 hi)) (by omega)).le
    have gp : ¬m < m0 → ∀ i ∈ range families, 0 ≤ gamma i * ((m : ℝ) - m0) := fun h i hi =>
      mul_nonneg (fit i (mem_range.1 hi)).1 (sub_nonneg.2 (Nat.cast_le.2 (not_lt.1 h)))
    rw [steep, min_eq_left (hm.trans (le_max_left M m0))]
    --> ⊢ … ≤ if m < m0 then … else min (crude * rexp t / 4 ^ m) (∑ i ∈ range families, family i m t)
    rcases le_total t (log r0) with h | h
    --> h : t ≤ log r0
    · simp only [inside t h 0 (by omega), inside t h 2 (by omega)]
      --> ⊢ |modeDefect kappa t (fun x => damp kappa (core x) 0 t) (fun x => damp kappa (core x) 2 t) m| ≤ …
      refine (core_defect hz hκ hN hr h m).trans ((mul_le_mul_of_nonneg_right (coreRes m (by omega)) (exp_pos _).le).trans ?_)
      --> ⊢ (if m < m0 then eps * (amp * sigma ^ 2 / 2 * rexp (sigma * joint 0)) / (2 * ↑m0) else min (crude * r0 / 4 ^ m) (∑ i ∈ range families, weight i m * rexp (exponent i m * joint 0))) * rexp (t - log r0) ≤ …
      rw [j0]
      --> ⊢ (if m < m0 then eps * (amp * sigma ^ 2 / 2 * rexp (sigma * log r0)) / (2 * ↑m0) else min (crude * r0 / 4 ^ m) (∑ i ∈ range families, weight i m * rexp (exponent i m * log r0))) * rexp (t - log r0) ≤ …
      split_ifs with low
      --> low : m < m0  ⊢ … * rexp (t - log r0) ≤ …
      · rw [div_mul_eq_mul_div, mul_assoc, mul_assoc (_ / 2), ← exp_add]
        --> ⊢ eps * (amp * sigma ^ 2 / 2 * rexp (sigma * log r0 + (t - log r0))) / (2 * ↑m0) ≤ …
        gcongr _ * ?_ / _
        --> ⊢ amp * sigma ^ 2 / 2 * … ≤ … + …
        exact le_add_of_le_of_nonneg (mul_le_mul_of_nonneg_left (exp_le_exp.2 (by nlinarith only [h, hσ'])) (by positivity)) (by positivity)
      --> low : ¬m < m0  ⊢ … * rexp (t - log r0) ≤ …
      · rw [min_mul_of_nonneg _ _ (exp_pos _).le, sum_mul]
        --> ⊢ min (crude * r0 / 4 ^ m * rexp (t - log r0)) (∑ i ∈ range families, … * rexp (t - log r0)) ≤ …
        refine min_le_min (le_of_eq (by rw [exp_sub, exp_log hr]; field_simp)) (sum_le_sum fun i hi => ?_)
        --> i : ℕ;  hi : i ∈ range families
        --> ⊢ weight i m * rexp (exponent i m * log r0) * rexp (t - log r0) ≤ family i m t
        rw [mul_assoc, ← exp_add, family, exponent]
        --> ⊢ weight i m * rexp ((1 - gamma i * (↑m - ↑m0)) * log r0 + (t - log r0)) ≤ weight i m * rexp ((1 - gamma i * (↑m - ↑m0)) * t + beta * rexp t)
        refine mul_le_mul_of_nonneg_left (exp_le_exp.2 ?_) (wp i hi)
        --> ⊢ (1 - gamma i * (↑m - ↑m0)) * log r0 + (t - log r0) ≤ (1 - gamma i * (↑m - ↑m0)) * t + beta * rexp t
        linarith only [mul_le_mul_of_nonneg_left h (gp low i hi), mul_pos hβ (exp_pos t)]
    --> h : log r0 ≤ t
    · obtain ⟨j, hj, h1, h2⟩ := cell hJ (j0 ▸ h) ht
      --> j : ℕ;  hj : j < J;  h1 : joint j ≤ t;  h2 : t ≤ joint (j + 1)
      obtain ⟨hn, ok⟩ := ringRes j hj m (by omega)
      --> hn : 0 < coarse j;  ok : excesses j m = 0
      obtain ⟨i, hi, c1, c2⟩ := cells hn h1 h2
      --> i : ℕ;  hi : i < coarse j;  c1 : node j (coarse j) i ≤ t;  c2 : t ≤ node j (coarse j) (i + 1)
      have near := outside j hj.le _ t h1 ht (fun _ => h2) c1
      --> near : ∀ d < 3, ∀ (m : ℕ), |u m d t - damp kappa (piece m (j + 1)) d t| ≤ drift j m (node j (coarse j) i)
      simp only [piece_ring hj] at near
      --> near : ∀ d < 3, ∀ (m : ℕ), |u m d t - damp kappa (wave j m) d t| ≤ drift j m (node j (coarse j) i)
      simp only [excesses, logX, knot, k0, short_eq, sum_eq_zero_iff, mem_range, ite_eq_left_iff, one_ne_zero, imp_false, not_not] at ok
      --> ok : ∀ i < coarse j, rexp (-(kappa * rexp (node j (coarse j) i))) / ↑(p j) ^ 2 * ∑ x ∈ range (span j m), |wanted j m (len j m - 2 + x + 2)| * rexp (↑(len j m - 2 + x) * log (max |xAt j (node j (coarse j) i)| |xAt j (node j (coarse j) (i + 1))|)) + glued j m (node j (coarse j) i) (node j (coarse j) (i + 1)) ≤ allowance m (node j (coarse j) i) (node j (coarse j) (i + 1))
      replace ok := ok i hi
      --> ok : rexp (-(kappa * rexp (node j (coarse j) i))) / ↑(p j) ^ 2 * ∑ x ∈ range (span j m), |wanted j m (len j m - 2 + x + 2)| * rexp (↑(len j m - 2 + x) * log (max |xAt j (node j (coarse j) i)| |xAt j (node j (coarse j) (i + 1))|)) + glued j m (node j (coarse j) i) (node j (coarse j) (i + 1)) ≤ allowance m (node j (coarse j) i) (node j (coarse j) (i + 1))
      generalize node j (coarse j) i = s, node j (coarse j) (i + 1) = v at ok near c1 c2
      --> s v : ℝ
      --> ok : rexp (-(kappa * rexp s)) / ↑(p j) ^ 2 * ∑ x ∈ range (span j m), |wanted j m (len j m - 2 + x + 2)| * rexp (↑(len j m - 2 + x) * log (max |xAt j s| |xAt j v|)) + glued j m s v ≤ allowance m s v
      --> near : ∀ d < 3, ∀ (m : ℕ), |u m d t - damp kappa (wave j m) d t| ≤ drift j m s;  c1 : s ≤ t
      --> c2 : t ≤ v
      have d0 := fun m => (abs_nonneg _).trans (near 0 (by omega) m)
      --> d0 : ∀ (m : ℕ), 0 ≤ drift j m s
      refine (defect_near (near 0 (by omega)) (near 2 (by omega)) kappa t m).trans ((add_le_add
        (shell_defect hz hκ (hj.trans_le hJ7) (shape j hj).1 (factors hz hr fun i hi => shape i (by omega)) c1 c2 m) ?_).trans (ok.trans ?_))
      --> ⊢ (1 + ↑m ^ 2 + |attraction| * rexp t + kappa ^ 2 * rexp t ^ 2) * drift j m s + rexp t * ((drift j (if m = 0 then 1 else m - 1) s + drift j (m + 1) s) / 2) ≤ glued j m s v
      · rw [glued, k0, short_eq, Z_eq, below]
        --> ⊢ … ≤ (1 + ↑m ^ 2 + |attraction| * rexp v + kappa ^ 2 * rexp v ^ 2) * drift j m s + rexp v * ((drift j (if m = 0 then 1 else m - 1) s + drift j (m + 1) s) / 2)
        exact add_le_add (mul_le_mul_of_nonneg_right (by gcongr) (d0 m))
          (mul_le_mul_of_nonneg_right (by gcongr) (div_nonneg (add_nonneg (d0 _) (d0 _)) two_pos.le))
      --> ⊢ allowance m s v ≤ …
      rw [allowance, slack]
      --> ⊢ (if m < m0 then eps * (amp * sigma ^ 2 / 2 * rexp (sigma * s) + eta * rexp s ^ 2 * rexp (beta * rexp s)) / (2 * ↑m0) else min (crude * rexp s / 4 ^ m) (∑ i ∈ range families, weight i m * rexp (s - gamma i * (↑m - ↑m0) * v + beta * rexp s))) ≤ …
      split_ifs with low
      --> low : m < m0
      --> ⊢ eps * (amp * sigma ^ 2 / 2 * rexp (sigma * s) + eta * rexp s ^ 2 * rexp (beta * rexp s)) / (2 * ↑m0) ≤ eps * (amp * sigma ^ 2 / 2 * rexp (sigma * t) + eta * rexp t ^ 2 * rexp (beta * rexp t)) / (2 * ↑m0)
      · gcongr
      --> low : ¬m < m0
      --> ⊢ min (crude * rexp s / 4 ^ m) (∑ i ∈ range families, weight i m * rexp (s - gamma i * (↑m - ↑m0) * v + beta * rexp s)) ≤ min (crude * rexp t / 4 ^ m) (∑ i ∈ range families, family i m t)
      · refine min_le_min (by gcongr) (sum_le_sum fun i hi => mul_le_mul_of_nonneg_left (exp_le_exp.2 ?_) (wp i hi))
        --> hi✝ : i✝ < coarse j;  hi : i ∈ range families
        --> ⊢ s - gamma i * (↑m - ↑m0) * v + beta * rexp s ≤ exponent i m * t + beta * rexp t
        rw [exponent]
        --> ⊢ s - gamma i * (↑m - ↑m0) * v + beta * rexp s ≤ (1 - gamma i * (↑m - ↑m0)) * t + beta * rexp t
        linarith only [c1, mul_le_mul_of_nonneg_left c2 (gp low i hi), mul_le_mul_of_nonneg_left (exp_le_exp.2 c1) hβ.le]
  --> t : ℝ;  ht : t ≤ joint J;  θ : ℝ;  hW : W (-kappa ^ 2) t θ < 7
  --> ⊢ 2 * least ≤ syn M (fun x => u x 0 t) θ
  · rcases le_total t (log r0) with h | h
    --> h : t ≤ log r0
    · simp only [inside t h 0 (by omega), damp_zero, ← syn_mul]
      --> ⊢ 2 * least ≤ rexp (-(kappa * rexp t)) * syn M (fun m => core m 0 t) θ
      rw [exp_neg, le_inv_mul_iff₀' (exp_pos _)]
      --> ⊢ 2 * least * rexp (kappa * rexp t) ≤ syn M (fun m => core m 0 t) θ
      exact le_trans (by gcongr; exact (le_log_iff_exp_le hr).1 h) (inner t h θ).1
    --> h : log r0 ≤ t
    · obtain ⟨j, hj, h1, h2⟩ := cell hJ (j0 ▸ h) ht
      --> j : ℕ;  hj : j < J;  h1 : joint j ≤ t;  h2 : t ≤ joint (j + 1)
      have near := abs_le.1 (syn_near (M := M) (outside j hj.le _ t h1 ht (fun _ => h2) h1 0 (by omega)) θ)
      --> near : -∑ m ∈ range M, drift j m (joint j) ≤ syn M (fun m => u m 0 t) θ - syn M (fun m => damp kappa (piece m (j + 1)) 0 t) θ ∧ syn M (fun m => u m 0 t) θ - syn M (fun m => damp kappa (piece m (j + 1)) 0 t) θ ≤ ∑ m ∈ range M, drift j m (joint j)
      simp only [piece_ring hj, ← wobble.eq_1] at near
      --> near : -wobble j ≤ syn M (fun m => u m 0 t) θ - syn M (fun m => damp kappa (wave j m) 0 t) θ ∧ syn M (fun m => u m 0 t) θ - syn M (fun m => damp kappa (wave j m) 0 t) θ ≤ wobble j
      obtain ⟨i, hi, c1, c2⟩ := cells (ringPos j hj).1 h1 h2
      --> i : ℕ;  hi : i < fine j;  c1 : node j (fine j) i ≤ t;  c2 : t ≤ node j (fine j) (i + 1)
      linarith only [near.1, shell_pos hκ hA hHM (shape j hj) (ringPos j hj).2.1 (by linarith only [hc, near.1, near.2])
        h1 h2 c1 c2 ((ringPos j hj).2.2 i hi) hW]
  --> θ : ℝ
  --> ⊢ |syn M (fun x => u x 0 (joint J)) θ| ≤ wobble J ∧ |syn M (fun x => u x 1 (joint J)) θ| ≤ wobble J
  · have : ∀ d < 3, |syn M (u · d (joint J)) θ| ≤ wobble J := fun d hd => syn_le (fun m => by
      --> d : ℕ;  hd : d < 3;  m : ℕ  ⊢ |u m d (joint J)| ≤ drift J m (joint J)
      simpa [damp, scaled, piece] using outside J le_rfl _ _ le_rfl le_rfl (fun h => absurd h (lt_irrefl J)) le_rfl d hd m) θ
    exact ⟨this 0 (by omega), this 1 (by omega)⟩
  --> e : ℝ;  he : e > 0  ⊢ ∀ᶠ (t : ℝ) in atBot, ∀ (θ : ℝ), syn M (fun x => u x 1 t) θ ≤ e
  · filter_upwards [core_flat he, eventually_le_atBot (log r0)] with t k h θ
    --> t : ℝ;  k : ∀ (θ : ℝ), syn M (fun x => core x 1 t) θ ≤ e;  h : t ≤ log r0;  θ : ℝ
    have : syn M (u · 1 t) θ = exp (-(kappa * exp t)) * (syn M (core · 1 t) θ - kappa * exp t * syn M (core · 0 t) θ) := by
      simp only [inside t h 1 (by omega), syn_mul, syn_sub]; /-> ⊢ syn M (fun x => damp kappa (core x) 1 t) θ = syn M (fun m => rexp (-(kappa * rexp t)) * (core m 1 t - kappa * rexp t * core m 0 t)) θ -/ simp [damp, scaled, sub_eq_add_neg]
    rw [this]
    --> ⊢ rexp (-(kappa * rexp t)) * (syn M (fun x => core x 1 t) θ - kappa * rexp t * syn M (fun x => core x 0 t) θ) ≤ e
    exact (mul_le_mul_of_nonneg_left ((sub_le_self _ (mul_nonneg (by positivity) (inner t h θ).2.1)).trans (k θ)) (exp_pos _).le).trans
      (mul_le_of_le_one_left he.le (fall t))
  --> ⊢ ∀ᶠ (t : ℝ) in atBot, ∀ (θ : ℝ), syn M (fun x => u x 0 t) θ ≤ f 0 0 0
  · filter_upwards [eventually_le_atBot (log r0)] with t h θ
    --> t : ℝ;  h : t ≤ log r0;  θ : ℝ
    simp only [inside t h 0 (by omega), damp_zero, ← syn_mul]
    --> ⊢ rexp (-(kappa * rexp t)) * syn M (fun m => core m 0 t) θ ≤ f 0 0 0
    exact (mul_le_of_le_one_left (inner t h θ).2.1 (fall t)).trans (inner t h θ).2.2

end Numerics
end

set_option exponentiation.threshold 30000

theorem main : Facts → Claim (-0.13774848341343413695966080768737532032557284471095565645882038125633222220701521824317659175505190153491114099441589044016116460201016578337731434698215604823854878232259456928750630733387860993929599362849456620923311032061571253290750488425942267563763808654035037081690096739933035408693674782949291059320705330004792215224693734358027494369698488472466470820156220987261141221810443478554115418012227734582253937314683875809157157126898546532908004621221136041152306161330389869680556831119072777745446970194413111562068728409022339793823661220891060114039039440467229221593914358609618652912269636712460375677683819899090860652662474052015350188586332433330431442209071635939159551081023968576938724852594183055008918558451599386485621732669059052065914059067592772406625103258629360620338861776989462833290718259360903841423651791464412037888138122701264480451477932967909307867009422771737597018794709877884643606048724281546035739079093331183972117398459826224008537573829190034745055480218886798978929220625484717924278337781801225823342705555629443471880048739783533296190609248747168436488734317263372754316877186200057281425778235110049183350990917174026301323182129137440627840097731118587836006013299021293824576261102383197910880204120207014175121138251010367760143113882094287882072188107885387158696973808746164694307617915759684089085171833592282187464314291197604474251670978358971936523149163155381400369364246829122703133015542724113551210816609269548483522367245921512799559043681902462108334789505858171695186830548342545729034492263010711082731431019142420454067032423545878263414086362389171782020920128539525970663167295209572677734338032051901655951249041911169059118681066531760252929751334761874538389323298278315560463907133841871379854342125088850629523158321824022258377220229248029097547703207401374639238188634753059658742004043703386738580496368097245358758098572888418087258507449122888696945436493334015601929506383276070789903802425624619438290976470086633344128208827967289346206134210038731686970686161840670139850321712705718941363296670275712329230582872309955420096993317178445215757240256191325350905764272258529715729946065750452182190795881855802672186189944647190495691564235784297885532855885857131350922100047063154159543663108199937291700150415238106516850062179422299810622888497015424574260139671884255613175522087799724350282107003488540852019326454079241538659041743301086043361361227472871009449796412789881889744671166918029092722138480081041473533922361524746144143672206265294573656202762858345544692461962240031521939950268788008244919206196284678595818412347025730667170157774275017741145295902781262094369569914351777291912841222884906194065471972285293002820563268215443596397774208165098373257738353873382983602800695094954513329873183440555466933643836856043233115872060970822525557444348915938378150415661560208924445729567902013941687903611168113880539193830048708316876587748999372311337789333701518457851898178061256419718132948383762624561296501933190978203161299491414501397680363839410618564257799407632709313102188533444254975356327473373497069484988602896244842679172203571436712740968124754477092791314464479533427661869077641677283522768252179793210345393949021694102673935115879821074004705504255982919080577218505926475581734688262717375443359386064541448804751108644249702037915106208856250097541334767427354398245626997567669082674524986431795877942071683456177589356259280530853416077088161486443133267367712169976943891718650588184660958292860415769018479810138069148846025372999883908955226858796019444199395907778213658616485484859688578411588563707529187637705424517311516878339251785530765941557831726151975870783812385312164668264048943671970733229548993782177698431083990395737153052627987985355891083596389783959695608244990516993540700791492344570987169966219931330766443486255305414333159109153453047687964776914468080374038949915610486567315776587818012188737154108887698491652049660332888658059300844966333478005455503724085280898516240269197207010884332863380255618088006946278521408022949499240354087020499223740377288284566665183376275899248355290442880877561124743713154454271813934589704328673853648587769646890577043542532029055376360103640120096282051358353092254505927074894352151563953486074821629885677888732874381600638266283280224694183477610982846191061234043037039478106287688928209161624466154153745972387277136586894212968493717335504703358696280187706752731355394241646693918697653965463085778910531337385181662357079639294991275878488876231182101809252881703060080685532232634826808062415734425122578791656323081754649613154241751608318592698574611459096604144543662021350060653644835000354995598800620411899481713629685680736066070577626716181556577921340675005445154679828113265039798195099104318957160454075045790994393189015640135514737179900425293069655385798286904261212709328314080564842075767236977645558573917273799258488527582983009270365057658741159417500541884869213289210849990558798428205434394226675424995359279776879155343407800700069697722346385107120871404983302471541326204651582960501475992988561027151467157508402514891633064529868102747504353584896712001841644134206426273213730066966958322715650907471526474386296937205796121036992996500984938201290223243078503206783683471174598659603430928066015077357850557944570776004095610546389107076081960862629482727644151448008785719608495263360190315215447654436243631867384621372764311907692376911163970636034817596901929518088461255898938540452655) ∧ ¬Claim (-0.13774848341343413695966080768737532032557284471095565645882038125633222220701521824317659175505190153491114099441589044016116460201016578337731434698215604823854878232259456928750630733387860993929599362849456620923311032061571253290750488425942267563763808654035037081690096739933035408693674782949291059320705330004792215224693734358027494369698488472466470820156220987261141221810443478554115418012227734582253937314683875809157157126898546532908004621221136041152306161330389869680556831119072777745446970194413111562068728409022339793823661220891060114039039440467229221593914358609618652912269636712460375677683819899090860652662474052015350188586332433330431442209071635939159551081023968576938724852594183055008918558451599386485621732669059052065914059067592772406625103258629360620338861776989462833290718259360903841423651791464412037888138122701264480451477932967909307867009422771737597018794709877884643606048724281546035739079093331183972117398459826224008537573829190034745055480218886798978929220625484717924278337781801225823342705555629443471880048739783533296190609248747168436488734317263372754316877186200057281425778235110049183350990917174026301323182129137440627840097731118587836006013299021293824576261102383197910880204120207014175121138251010367760143113882094287882072188107885387158696973808746164694307617915759684089085171833592282187464314291197604474251670978358971936523149163155381400369364246829122703133015542724113551210816609269548483522367245921512799559043681902462108334789505858171695186830548342545729034492263010711082731431019142420454067032423545878263414086362389171782020920128539525970663167295209572677734338032051901655951249041911169059118681066531760252929751334761874538389323298278315560463907133841871379854342125088850629523158321824022258377220229248029097547703207401374639238188634753059658742004043703386738580496368097245358758098572888418087258507449122888696945436493334015601929506383276070789903802425624619438290976470086633344128208827967289346206134210038731686970686161840670139850321712705718941363296670275712329230582872309955420096993317178445215757240256191325350905764272258529715729946065750452182190795881855802672186189944647190495691564235784297885532855885857131350922100047063154159543663108199937291700150415238106516850062179422299810622888497015424574260139671884255613175522087799724350282107003488540852019326454079241538659041743301086043361361227472871009449796412789881889744671166918029092722138480081041473533922361524746144143672206265294573656202762858345544692461962240031521939950268788008244919206196284678595818412347025730667170157774275017741145295902781262094369569914351777291912841222884906194065471972285293002820563268215443596397774208165098373257738353873382983602800695094954513329873183440555466933643836856043233115872060970822525557444348915938378150415661560208924445729567902013941687903611168113880539193830048708316876587748999372311337789333701518457851898178061256419718132948383762624561296501933190978203161299491414501397680363839410618564257799407632709313102188533444254975356327473373497069484988602896244842679172203571436712740968124754477092791314464479533427661869077641677283522768252179793210345393949021694102673935115879821074004705504255982919080577218505926475581734688262717375443359386064541448804751108644249702037915106208856250097541334767427354398245626997567669082674524986431795877942071683456177589356259280530853416077088161486443133267367712169976943891718650588184660958292860415769018479810138069148846025372999883908955226858796019444199395907778213658616485484859688578411588563707529187637705424517311516878339251785530765941557831726151975870783812385312164668264048943671970733229548993782177698431083990395737153052627987985355891083596389783959695608244990516993540700791492344570987169966219931330766443486255305414333159109153453047687964776914468080374038949915610486567315776587818012188737154108887698491652049660332888658059300844966333478005455503724085280898516240269197207010884332863380255618088006946278521408022949499240354087020499223740377288284566665183376275899248355290442880877561124743713154454271813934589704328673853648587769646890577043542532029055376360103640120096282051358353092254505927074894352151563953486074821629885677888732874381600638266283280224694183477610982846191061234043037039478106287688928209161624466154153745972387277136586894212968493717335504703358696280187706752731355394241646693918697653965463085778910531337385181662357079639294991275878488876231182101809252881703060080685532232634826808062415734425122578791656323081754649613154241751608318592698574611459096604144543662021350060653644835000354995598800620411899481713629685680736066070577626716181556577921340675005445154679828113265039798195099104318957160454075045790994393189015640135514737179900425293069655385798286904261212709328314080564842075767236977645558573917273799258488527582983009270365057658741159417500541884869213289210849990558798428205434394226675424995359279776879155343407800700069697722346385107120871404983302471541326204651582960501475992988561027151467157508402514891633064529868102747504353584896712001841644134206426273213730066966958322715650907471526474386296937205796121036992996500984938201290223243078503206783683471174598659603430928066015077357850557944570776004095610546389107076081960862629482727644151448008785719608495263360190315215447654436243631867384621372764311907692376911163970636034817596901929518088461255898938540363865) :=
  fun facts => by
    refine Numerics.bounds facts ?_ ?_ <;>
      norm_num only [Numerics.kappa, Numerics.kappaLead, Numerics.kappaRest, Numerics.gap, Numerics.base]
```
